# B₂H₆ with six protons moving: bounds proved in Lean

## Problem

I want rigorous lower and upper bounds on the lowest energy, in hartree, of the following system. Start from the cluster B₂H₆, and replace its hydrogen nuclei by six protons, treated quantum mechanically like the 16 electrons and free to go anywhere. The other nuclei stay fixed. The lowest energy is the infimum of the spectrum, whether or not the particles stay together. The Hamiltonian is the nonrelativistic Coulomb one for point charges, with no other interaction. Energies include the repulsion of the fixed nuclei. The Lean file below gives their positions in bohr, and the masses in electron masses. Any total spin is allowed: the file shares identical particles evenly among their spin projections, which loses no energy level.

## Result

The exact value is between -72.2989 and -52.5436. The bounds differ by 27% of the size of the lower one.

## The claim in Lean 4

```lean
import Mathlib

open MeasureTheory

abbrev Space := EuclideanSpace ℝ (Fin 3)

/-- `N` quantum particles: their masses, their potential energy, and a condition on their wave function. -/
structure Particles (N : ℕ) where
  mass : Fin N → ℝ
  potential : (Fin N → Space) → ℝ
  Allowed : ((Fin N → Space) → ℝ) → Prop

def Particles.IsState {N : ℕ} (S : Particles N) (ψ : (Fin N → Space) → ℝ) : Prop :=
  ContDiff ℝ (⊤ : ℕ∞) ψ ∧ HasCompactSupport ψ ∧ S.Allowed ψ ∧ ∫ x, ψ x ^ 2 = 1

noncomputable def kinetic {N : ℕ} (mass : Fin N → ℝ) (ψ : (Fin N → Space) → ℝ)
    (x : Fin N → Space) : ℝ :=
  ∑ i, ∑ k, fderiv ℝ ψ x (Pi.single i (EuclideanSpace.single k 1)) ^ 2 / (2 * mass i)

noncomputable def Particles.energy {N : ℕ} (S : Particles N) (ψ : (Fin N → Space) → ℝ) : ℝ :=
  ∫ x, (kinetic S.mass ψ x + S.potential x * ψ x ^ 2)

noncomputable def Particles.groundEnergy {N : ℕ} (S : Particles N) : ℝ :=
  sInf (S.energy '' {ψ | S.IsState ψ})

/-- The Pauli principle for electrons, of which the first `up` have spin up and the rest spin down. -/
def Pauli {N : ℕ} (up : ℕ) (ψ : (Fin N → Space) → ℝ) : Prop :=
  ∀ i j : Fin N, i ≠ j → (i.val < up ↔ j.val < up) → ∀ x, ψ (x ∘ Equiv.swap i j) = -ψ x

/-- The Coulomb energy of electrons at `x`, among nuclei given as (charge, position). -/
noncomputable def coulomb {N : ℕ} (nuclei : List (ℝ × Space)) (x : Fin N → Space) : ℝ :=
  ∑ i, ((∑ j ∈ Finset.Iio i, 1 / ‖x i - x j‖) - (nuclei.map fun n => n.1 / ‖x i - n.2‖).sum)

/-- The Coulomb repulsion of the nuclei, with each pair counted once. -/
noncomputable def nuclearRepulsion : List (ℝ × Space) → ℝ
  | [] => 0
  | n :: rest => (rest.map fun m => n.1 * m.1 / ‖n.2 - m.2‖).sum + nuclearRepulsion rest

/-- `N` electrons, `up` of them with spin up, among fixed nuclei. -/
noncomputable def molecule (N up : ℕ) (nuclei : List (ℝ × Space)) : Particles N where
  mass _ := 1
  potential x := coulomb nuclei x + nuclearRepulsion nuclei
  Allowed := Pauli up

/-- The same particles, with a further condition on their wave function. -/
def Particles.restrict {N : ℕ} (S : Particles N) (P : ((Fin N → Space) → ℝ) → Prop) : Particles N :=
  { S with Allowed := fun ψ => S.Allowed ψ ∧ P ψ }

/-- The same particles, with `V` added to their potential energy. -/
def Particles.perturb {N : ℕ} (S : Particles N) (V : (Fin N → Space) → ℝ) : Particles N :=
  { S with potential := fun x => S.potential x + V x }

/-- The energy levels, by the min-max principle. They are counted from 0, with multiplicity. -/
noncomputable def Particles.level {N : ℕ} (S : Particles N) (k : ℕ) : ℝ :=
  sInf {E | ∃ ψ : Fin (k + 1) → (Fin N → Space) → ℝ, ∀ c : Fin (k + 1) → ℝ, ∑ a, c a ^ 2 = 1 →
    S.IsState (∑ a, c a • ψ a) ∧ S.energy (∑ a, c a • ψ a) ≤ E}

noncomputable def mean {N : ℕ} (f ψ : (Fin N → Space) → ℝ) : ℝ :=
  ∫ x, f x * ψ x ^ 2

/-- The value of `A` in the ground state, or its least value if there are several: the lower limit of
`A ψ` as the energy of `ψ` tends to the lowest. -/
noncomputable def Particles.groundValue {N : ℕ} (S : Particles N) (A : ((Fin N → Space) → ℝ) → ℝ) : ℝ :=
  sSup {a | ∃ ε > 0, ∀ ψ, S.IsState ψ → S.energy ψ ≤ S.groundEnergy + ε → a ≤ A ψ}

/-- Moving point charges, among any fixed nuclei. Particles with the same label are identical and have
the same spin projection. They are bosons if that label is in `bosons`, and otherwise fermions. -/
noncomputable def moving (N : ℕ) (mass charge : Fin N → ℝ) (label : Fin N → ℕ) (bosons : List ℕ)
    (fixed : List (ℝ × Space)) : Particles N where
  mass := mass
  potential x := (∑ i, ((∑ j ∈ Finset.Iio i, charge i * charge j / ‖x i - x j‖) +
    (fixed.map fun n => charge i * n.1 / ‖x i - n.2‖).sum)) + nuclearRepulsion fixed
  Allowed ψ := ∀ i j, i ≠ j → label i = label j →
    ∀ x, ψ (x ∘ Equiv.swap i j) = if label i ∈ bosons then ψ x else -ψ x

noncomputable def nuclei : List (ℝ × Space) :=
  [(5, !₂[0.004, 0, 2.831]), (5, !₂[-0.004, 0, -2.763])]

noncomputable def particles : Particles 22 :=
  moving 22
    (mass := ![1, 1, 1, 1, 1, 1, 1, 1, 1, 1, 1, 1, 1, 1, 1, 1, 1836.15267, 1836.15267, 1836.15267,
      1836.15267, 1836.15267, 1836.15267])
    (charge := ![-1, -1, -1, -1, -1, -1, -1, -1, -1, -1, -1, -1, -1, -1, -1, -1, 1, 1, 1, 1, 1, 1])
    (label := ![0, 0, 0, 0, 0, 0, 0, 0, 1, 1, 1, 1, 1, 1, 1, 1, 2, 2, 2, 3, 3, 3])
    (bosons := []) (fixed := nuclei)

noncomputable def quantity : ℝ :=
  particles.groundEnergy

def Claim (bound : ℝ) : Prop :=
  bound ≤ quantity
```

## Numerical facts

These assertions were checked in ball arithmetic. The proof assumes them, as the proposition `Facts` about exact real numbers, with their definitions in the namespace `Numerics`. A body of `...` stands for an array in the certificate.

```python
bits = 128
def par(i: Nat) -> Real: ...
def rr(i: Nat) -> Real: ...
def eta(l: Nat, a: Nat, i: Nat) -> Real: ...
def ni(l: Nat, a: Nat) -> Real: ...
def wl(l: Nat, s: Nat, c: Nat, e: Nat) -> Real: ...
def gc(f: Nat, k: Nat) -> Real: ...
def gt(f: Nat, k: Nat) -> Real: ...
def gn(f: Nat) -> Nat: ...
def ex(i: Nat) -> Real: ...
def ce(i: Nat, k: Nat) -> Real: ...
def co(i: Nat, u: Nat) -> Real: ...
# par: 0 te, 1 tp, 2 c, 3 C, 4 mu, 5 uf, 6 proton cost, 7 pair cost, 8 core radius, 9 b, 10 gamma, 11 II, 12 kappa^2/V, 13 eps
# Gaussian families: 0 mean field, 1 density, 2 v^1.5, 3 core density, 4 inverse repulsion
def kk(t: Real, r: Real) -> Real:
    return 2/sqrt(pi*t)*boys(0, r**2/t)
def gg(t: Real, r: Real) -> Real:
    return exp(-(1/t)*r**2)/sqrt(pi*t)**3
def gsum(f: Nat, r: Real) -> Real:
    return sum(gc(f,k)*gg(gt(f,k),r) for k in range(gn(f)))
def glow(f: Nat, r: Real, s: Real) -> Real:
    return sum((gc(f,k)*gg(gt(f,k),r) if s**2 < 200*gt(f,k) else 0) for k in range(gn(f)))
def mf(t: Real, r: Real) -> Real:
    return sum(gc(0,k)*kk(t+gt(0,k),r) for k in range(gn(0)))
def cv(f: Nat, r: Real) -> Real:
    return sum(gc(f,k)*(kk(gt(f,k),r)-kk(gt(f,k)+(par(0)+par(1)),r)) for k in range(gn(f)))
def vs(t: Real, r: Real) -> Real:
    return 1/r-kk(t,r)
def hh(c: Nat) -> Real:
    return rr(c+1)-rr(c)
def sb(c: Nat, j: Nat) -> Real:
    return rr(c)+hh(c)*real(j)/64
def li(c: Nat, u: Real, v: Real, r: Real) -> Real:
    return u+(v-u)/hh(c)*(r-rr(c))
def lam(l: Nat) -> Real:
    return real(l)*(real(l)+1)
def ks(s: Nat) -> Real:
    return 0.5 if s == 0 else -par(2)/2
@table(1400,64)
def w0(c: Nat, j: Nat) -> Real:
    return par(4)-par(5)-5/sb(c,j)+mf(par(0),sb(c,j+1))
def wlo(l: Nat, s: Nat, c: Nat, j: Nat) -> Real:
    return ks(s)*lam(l)/sb(c,j+1)**2+w0(c,j) if s == 0 else ks(s)*lam(l)/sb(c,j)**2
def bb(c: Nat) -> Real:
    return 4*par(9)/hh(c)**2
assert all(0 < par(i) for i in range(15))
assert all(0 <= gc(f,k) and 0 < gt(f,k) for f in range(5) for k in range(gn(f)))
assert all(0 < hh(c) for c in range(1400))
assert 0 < rr(0) and 18*rr(0) <= 1-par(2) and rr(1400) <= 2.797 and 1 < par(3) and 2*par(5) <= par(4)
assert all(eta(l,a,0) == 0 for l in range(4) for a in range(12))
assert all(eta(l,a,1400) == 0 and 0 < ni(l,a) for l in range(4) for a in range(8))
assert all(0 < wlo(l,s,c,j)+bb(c) and max(li(c,wl(l,s,c,0),wl(l,s,c,1),sb(c,j)),li(c,wl(l,s,c,0),wl(l,s,c,1),sb(c,j+1))) <= wlo(l,s,c,j)*bb(c)/(wlo(l,s,c,j)+bb(c)) for l in range(4) for s in range(2) for c in range(1400) for j in range(64))
assert all(0 <= 10*(1-par(2))/sb(c,j+1)**2+w0(c,j) for c in range(1400) for j in range(64))
def cf(a: Real, b: Real, k: Real, p: Real, q: Real, u: Real, v: Real, x: Real, y: Real) -> Real:
    return (k/(b-a)+k/a+(b-a)*(3*p+q)/12)*(u*x)+((b-a)*(p+q)/12-k/(b-a))*(u*y+v*x)+(k/(b-a)-k/b+(b-a)*(p+3*q)/12)*(v*y)
def dl(c: Nat, i: Nat) -> Real:
    return 1.0 if i == c else 0.0
def zv(l: Nat, s: Nat, c: Nat, i: Nat) -> Real:
    return dl(c,i) if i < 1401 else dl(c,i)-real(s)*sum(eta(l,a,c)*dl(1401+a,i) for a in range(8))
def cell(l: Nat, c: Nat, i: Nat, j: Nat) -> Real:
    return sum(cf(rr(c),rr(c+1),ks(s),wl(l,s,c,0),wl(l,s,c,1),zv(l,s,c,i),zv(l,s,c+1,i),zv(l,s,c,j),zv(l,s,c+1,j)) for s in range(2))
def near(l: Nat, n: Nat, i: Nat, j: Nat) -> Real:
    return (cell(l,n,i,j) if n < 1400 else 0)+(cell(l,n-1,i,j) if 0 < n else 0)
def cells(l: Nat, i: Nat, j: Nat) -> Real:
    return near(l,i,i,j) if i < 1401 else (near(l,j,i,j) if j < 1401 else sum(cell(l,c,i,j) for c in range(1400)))
def ms(c: Nat, u: Real, v: Real, x: Real, y: Real) -> Real:
    return hh(c)*(2*u+v)/6*x+hh(c)*(u+2*v)/6*y
@table(4,12,1413)
def dv(l: Nat, a: Nat, i: Nat) -> Real:
    return dl(1401+a,i)-sum(ms(c,eta(l,a,c),eta(l,a,c+1),dl(c,i),dl(c+1,i)) for c in range(1400))
def mat(l: Nat, i: Nat, j: Nat) -> Real:
    return cells(l,i,j)-3*(dl(0,i)*dl(0,j))+par(10)*sum(dv(l,a,i)*dv(l,a,j) for a in range(12))+sum(dl(1401+(8+a),i)*dl(1401+(8+a),j) for a in range(3))+dl(0,l)*(dl(1412,i)*dl(1412,j))
assert all(psd(1413, lambda i,j: mat(l,i,j)) for l in range(4))
def er(l: Nat, a: Nat, c: Nat) -> Real:
    return hh(c)**3/4*max(eta(l,a,c)**2,eta(l,a,c+1)**2)
assert all(par(10)*sum(sum(er(l,a,c) for c in range(1400)) for a in range(12)) <= (1-par(2))/2-2*par(9) for l in range(4))
@table(4,12,12)
def gram(l: Nat, a: Nat, b: Nat) -> Real:
    return sum(ms(c,eta(l,a,c),eta(l,a,c+1),eta(l,b,c),eta(l,b,c+1)) for c in range(1400))
assert all(psd(8, lambda a,b: dl(a,b)*(2-ni(l,a))-gram(l,a,b)) for l in range(4))
def em(l: Nat, a: Nat, c: Nat, j: Nat) -> Real:
    return max(li(c,eta(l,a,c),eta(l,a,c+1),sb(c,j))**2,li(c,eta(l,a,c),eta(l,a,c+1),sb(c,j+1))**2)/sb(c,j)**2
assert all(sum((2*real(l)+1)/(4*pi)*sum(em(l,a,c,j)/ni(l,a) for a in range(8)) for l in range(4)) <= gsum(1,sb(c,j+1)) and em(0,11,c,j)/(4*pi) <= gsum(3,sb(c,j+1)) for c in range(1400) for j in range(64))
assert eta(0,11,1400) == 0 and all(rr(c+1) <= par(8) or (eta(0,11,c) == 0 and eta(0,11,c+1) == 0) for c in range(1400))
def gd(i: Nat) -> Real:
    return (real(i)/10000)**2+(real(i)/20000)**20
assert all(gd(i+1) < rr(1400) or 5/max(gd(i),rr(1400))-mf(par(0),gd(i+1)) <= par(5) for i in range(40000)) and 5/gd(40000) <= par(5)
def pc(r: Real) -> Real:
    return mf(par(1),r)+2*par(3)*cv(1,r)
assert all(pc(gd(i)) <= par(6)+5/gd(i+1) for i in range(40000)) and pc(gd(40000)) <= par(6)
def lc(x: Real) -> Real:
    return 2*par(3)*sqrt(par(12))**3*par(11)*x
assert all(lc(2.74)*cv(2,gd(i)) <= par(7)+vs(par(1)+par(1),gd(i+1))/2 for i in range(21000)) and lc(2.74)*cv(2,gd(21000)) <= par(7)
def ge(i: Nat) -> Real:
    return par(13)+(real(i)/100000)**10
assert all(sqrt(vs(par(0)+par(1),ge(i)))**3 <= glow(2,ge(i+1),ge(i)) for i in range(115000)) and 0 < gn(2) and par(0)+par(1) <= gt(2,0) and sqrt(vs(par(0)+par(1),ge(115000)))**3 <= gc(2,0)*gg(gt(2,0),ge(115000))
def ww(r: Real) -> Real:
    return sum(gc(4,k)*exp(gt(4,k)*r**2) for k in range(gn(4)))-par(14)
def gh(i: Nat) -> Real:
    return 2*par(8)*real(i)/20000
assert all(1 <= vs(par(0)+par(0),gh(i+1))*ww(gh(i)) for i in range(20000))
def nb(t: Real, b: Real) -> Real:
    return b/(1-t*b)
def am(t: Real, b: Real) -> Real:
    return sqrt(pi/(1/t-b))**3/sqrt(pi*t)**3
assert all(gt(3,i)*gt(4,k) < 1 and all(gt(3,j)*nb(gt(3,i),gt(4,k)) < 1 for j in range(gn(3))) for k in range(gn(4)) for i in range(gn(3)))
assert 0 < gram(0,11,11) and sum(gc(4,k)*sum(gc(3,i)*am(gt(3,i),gt(4,k))*sum(gc(3,j)*am(gt(3,j),nb(gt(3,i),gt(4,k))) for j in range(gn(3))) for i in range(gn(3))) for k in range(gn(4))) <= gram(0,11,11)+par(14)*gram(0,11,11)**2
def lf(t: Real) -> Real:
    return 1-1/sqrt(1+1/t**4)
def gk(i: Nat) -> Real:
    return (real(i)+1)/10000
assert 4*pi*(gk(0)**3+sum((gk(i+1)-gk(i))*(gk(i+1)**2*lf(gk(i))**2) for i in range(200000))+1/gk(200000)**5/5) <= par(11) and par(3)/(par(3)-1) <= 4*pi**2*par(2)*par(12)
def self(r: Real) -> Real:
    return sum(gc(0,k)*mf(gt(0,k),r) for k in range(gn(0)))
def lower(d: Real) -> Real:
    return 25/d-self(0)-self(d)-8*kk(par(0)+par(0),0)-3*kk(par(1)+par(1),0)-16*par(4)-2*gram(0,11,11)-4*sum((2*real(l)+1)*sum(gram(l,8+a,8+a) for a in range(3)) for l in range(4))-12*par(6)-30*par(7)-lc(6)*cv(2,0)-lc(176.4)*(8*pi*sqrt(par(13)))
assert -72.2989 <= lower(sqrt(31.2929))
# upper bound
def d2(u: Nat, v: Nat) -> Real:
    return sum((ce(u,k)-ce(v,k))**2 for k in range(3))
def rd(u: Nat, v: Nat) -> Real:
    return ex(u)*ex(v)/(ex(u)+ex(v))
@table(70,70)
def so(u: Nat, v: Nat) -> Real:
    return exp(-rd(u,v)*d2(u,v))*sqrt(pi/(ex(u)+ex(v)))**3
@table(70,70,3)
def cp(u: Nat, v: Nat, k: Nat) -> Real:
    return (ex(u)*ce(u,k)+ex(v)*ce(v,k))/(ex(u)+ex(v))
def k2(t: Real, s: Real) -> Real:
    return 2/sqrt(pi*t)*boys(0,s/t)
def lb(i: Nat) -> Nat:
    return 0 if i < 8 else (1 if i < 16 else (2 if i < 19 else 3))
def ch(i: Nat) -> Real:
    return -1 if i < 16 else 1
def ma(i: Nat) -> Real:
    return 1 if i < 16 else 1836.15267
@table(22,70)
def og(i: Nat, w: Nat) -> Real:
    return co(i,w)-sum((sum(sum(co(i,u)*og(j,v)*so(u,v) for v in range(70)) for u in range(70))/sum(sum(og(j,u)*og(j,v)*so(u,v) for v in range(70)) for u in range(70)) if lb(i) == lb(j) else 0)*og(j,w) for j in range(i))
@table(22)
def nr(i: Nat) -> Real:
    return sum(sum(og(i,u)*og(i,v)*so(u,v) for v in range(70)) for u in range(70))
@table(22,70)
def oc(i: Nat, u: Nat) -> Real:
    return og(i,u)/sqrt(nr(i))
def tm(u: Nat, v: Nat) -> Real:
    return so(u,v)*rd(u,v)*(6-4*rd(u,v)*d2(u,v))
def vn(u: Nat, v: Nat, x: Real, z: Real) -> Real:
    return k2(1/(ex(u)+ex(v)),(cp(u,v,0)-x)**2+cp(u,v,1)**2+(cp(u,v,2)-z)**2)
@table(70,70)
def vm(u: Nat, v: Nat) -> Real:
    return 5*so(u,v)*(vn(u,v,0.004,2.831)+vn(u,v,-0.004,-2.763))
def eri(u: Nat, v: Nat, w: Nat, z: Nat) -> Real:
    return so(u,v)*so(w,z)*k2(1/(ex(u)+ex(v))+1/(ex(w)+ex(z)),sum((cp(u,v,k)-cp(w,z,k))**2 for k in range(3)))
@table(70,70)
def dq(u: Nat, v: Nat) -> Real:
    return sum(ch(i)*oc(i,u)*oc(i,v) for i in range(22))
@table(4,70,70)
def ds(s: Nat, u: Nat, v: Nat) -> Real:
    return sum((ch(i)*oc(i,u)*oc(i,v) if lb(i) == s else 0) for i in range(22))
assert all(0 < ex(u) for u in range(70)) and all(0 < nr(i) for i in range(22))
@table(70,70)
def e2(u: Nat, v: Nat) -> Real:
    return sum(sum((dq(u,v)*dq(w,z)-sum(ds(s,u,z)*ds(s,v,w) for s in range(4)))*eri(u,v,w,z) for z in range(70)) for w in range(70))
def upper(d: Real) -> Real:
    return sum(1/(2*ma(i))*sum(sum(oc(i,u)*oc(i,v)*tm(u,v) for v in range(70)) for u in range(70)) for i in range(22))+sum(ch(i)*sum(sum(oc(i,u)*oc(i,v)*vm(u,v) for v in range(70)) for u in range(70)) for i in range(22))+sum(sum(e2(u,v) for v in range(70)) for u in range(70))/2+25/d
assert upper(sqrt(31.2929)) < -52.5436
```

The certificate's arrays, by value or by size: par: 15; rr: 1401; eta: 4 × 12 × 1401; ni: 4 × 8; wl: 4 × 2 × 1400 × 2; gc: 5 × 99; gt: 5 × 99; gn = [4, 18, 79, 18, 3]; ex: 70; ce: 70 × 3; co: 22 × 70.

## Proof

Comments that start with `-->` or `/->` are Lean's own output: what is new in the first goal and its hypotheses before the next tactic, apart from very long entries. In them, … is a subterm that hasn't changed since that goal or hypothesis was last shown.

```lean
set_option maxHeartbeats 1000000
set_option autoImplicit false
open MeasureTheory Real Finset
noncomputable section
section SA
section HIs
variable {α β : Type*} [MeasurableSpace α] [MeasurableSpace β] {μ : Measure α} {ν : Measure β} {f g : α → ℝ} {a b : ℝ}
structure HI (μ : Measure α) (f : α → ℝ) (a : ℝ) : Prop where
  i : Integrable f μ
  e : ∫ x, f x ∂μ = a
lemma HI.of (h : Integrable f μ) : HI μ f (∫ x, f x ∂μ) := ⟨h, rfl⟩
lemma HI.add (h : HI μ f a) (k : HI μ g b) : HI μ (fun x => f x + g x) (a+b) :=
  ⟨h.i.add k.i, by rw [integral_add h.i k.i, h.e, k.e]⟩
lemma HI.sub (h : HI μ f a) (k : HI μ g b) : HI μ (fun x => f x - g x) (a-b) :=
  ⟨h.i.sub k.i, by rw [integral_sub h.i k.i, h.e, k.e]⟩
lemma HI.mul (h : HI μ f a) (c : ℝ) : HI μ (fun x => c * f x) (c*a) :=
  ⟨h.i.const_mul c, by rw [integral_const_mul, h.e]⟩
lemma HI.sum {ι : Type*} (s : Finset ι) {f : ι → α → ℝ} {a : ι → ℝ} (h : ∀ i ∈ s, HI μ (f i) (a i)) :
    HI μ (fun x => ∑ i ∈ s, f i x) (∑ i ∈ s, a i) := …  -- left out, as it's much like another proof
lemma HI.cg (h : HI μ f a) (k : ∀ x, f x = g x) (l : a = b) : HI μ g b := by
  rwa [← funext k, ← l]
lemma HI.le (h : HI μ f a) (k : HI μ g b) (l : ∀ᵐ x ∂μ, f x ≤ g x) : a ≤ b := by
  rw [← h.e, ← k.e]; exact integral_mono_ae h.i k.i l
lemma HI.nn (h : HI μ f a) (l : ∀ᵐ x ∂μ, 0 ≤ f x) : 0 ≤ a := by
  rw [← h.e]; exact integral_nonneg_of_ae l
lemma HI.fub [SFinite μ] [SFinite ν] {F : α × β → ℝ} (m : Measurable F) (p : ∀ x, 0 ≤ F x)
    (h : ∀ᵐ x ∂μ, HI ν (fun y => F (x,y)) (f x)) (k : HI μ f a) : HI (μ.prod ν) F a := …  -- left out, as it's much like another proof
lemma HI.right [SFinite μ] [SFinite ν] {F : α × β → ℝ} (h : HI (μ.prod ν) F a) :
    HI ν (fun y => ∫ x, F (x,y) ∂μ) a := ⟨h.i.integral_prod_right, by rw [← integral_prod_symm _ h.i, h.e]⟩
lemma HI.eqv (h : HI μ f a) {e : β ≃ᵐ α} (m : MeasurePreserving e ν μ) : HI ν (fun x => f (e x)) a :=
  ⟨(m.integrable_comp_emb e.measurableEmbedding).2 h.i, by rw [m.integral_comp', h.e]⟩
lemma HI.prod [SFinite μ] [SFinite ν] {g : β → ℝ} (h : HI μ f a) (k : HI ν g b) :
    HI (μ.prod ν) (fun x => f x.1 * g x.2) (a*b) := ⟨h.i.mul_prod k.i, by rw [integral_prod_mul, h.e, k.e]⟩
end HIs
lemma HI.sh {f : Space → ℝ} {a : ℝ} (h : HI volume f a) (A : Space) : HI volume (fun x => f (x-A)) a :=
  ⟨h.i.comp_sub_right A, by rw [integral_sub_right_eq_self, h.e]⟩
abbrev ee (k : Fin 3) : Space := EuclideanSpace.single k 1
lemma nsq (x : Space) : ‖x‖^2 = x 0^2 + x 1^2 + x 2^2 := by
  simp [EuclideanSpace.norm_sq_eq, Fin.sum_univ_three]
lemma gi {a : ℝ} (h : 0 < a) : HI volume (fun x : Space => exp (-a*‖x‖^2)) (√(π/a)^3) := by
  have e : ∫ x : Space, exp (-a*‖x‖^2) = √(π/a)^3 := by
    rw [GaussianFourier.integral_rexp_neg_mul_sq_norm h, sqrt_eq_rpow, ← rpow_natCast, ← rpow_mul (by positivity)]
    --> ⊢ (π / a) ^ (↑(Module.finrank ℝ Space) / 2) = (π / a) ^ (1 / 2 * ↑3)
    norm_num
  exact ⟨Integrable.of_integral_ne_zero (by rw [e]; positivity), e⟩
def ctr (a b : ℝ) (A B : Space) : Space := (a+b)⁻¹ • (a • A + b • B)
lemma gprod {a b : ℝ} (h : 0 < a+b) (A B x : Space) : exp (-a*‖x-A‖^2) * exp (-b*‖x-B‖^2) =
    exp (-(a*b/(a+b))*‖A-B‖^2) * exp (-(a+b)*‖x-ctr a b A B‖^2) := by
  rw [← exp_add, ← exp_add]; congr 1; simp [nsq, ctr]; field_simp; ring
lemma gi2 {a b : ℝ} (h : 0 < a+b) (A B : Space) : HI volume (fun x => exp (-a*‖x-A‖^2) * exp (-b*‖x-B‖^2))
    (exp (-(a*b/(a+b))*‖A-B‖^2) * √(π/(a+b))^3) :=
  (((gi h).sh _).mul _).cg (fun x => (gprod h A B x).symm) rfl
def GG (t r : ℝ) : ℝ := exp (-t⁻¹*r^2) / √(π*t)^3
lemma GG0 (t r : ℝ) : 0 ≤ GG t r := by unfold GG; /-> ⊢ 0 ≤ rexp (-t⁻¹ * r ^ 2) / √(π * t) ^ 3 -/ positivity
lemma GGconv {s t : ℝ} (hs : 0 < s) (ht : 0 < t) (A B : Space) :
    HI volume (fun x => GG s ‖x-A‖ * GG t ‖x-B‖) (GG (s+t) ‖A-B‖) := by
  refine ((gi2 (a := s⁻¹) (b := t⁻¹) (by positivity) A B).mul (1/√(π*s)^3/√(π*t)^3)).cg (fun x => by unfold GG; ring) ?_
  --> ⊢ 1 / √(π * s) ^ 3 / √(π * t) ^ 3 * (rexp (-(s⁻¹ * t⁻¹ / (s⁻¹ + t⁻¹)) * ‖A - B‖ ^ 2) * √(π / (s⁻¹ + t⁻¹)) ^ 3) = GG (s + t) ‖A - B‖
  have e : s⁻¹*t⁻¹/(s⁻¹+t⁻¹) = (s+t)⁻¹ := by field_simp; /-> ⊢ s + t = t + s -/ ring
  have f : π/(s⁻¹+t⁻¹) = (π*s)*(π*t)/(π*(s+t)) := by field_simp; ring
  rw [e, f, sqrt_div (by positivity), sqrt_mul (x := π*s) (by positivity), GG]; /-> ⊢ 1 / √(π * s) ^ 3 / √(π * t) ^ 3 * (rexp (-(s + t)⁻¹ * ‖A - B‖ ^ 2) * (√(π * s) * √(π * t) / √(π * (s + t))) ^ 3) = rexp (-(s + t)⁻¹ * ‖A - B‖ ^ 2) / √(π * (s + t)) ^ 3 -/ field_simp
abbrev vp : Measure ℝ := volume.restrict (Set.Ioi 0)
def KK (t r : ℝ) : ℝ := π * ∫ u in Set.Ioi t, GG u r
lemma shiftI {f : ℝ → ℝ} {t a : ℝ} (s : ℝ) (h : HI (volume.restrict (Set.Ioi (s+t))) f a) :
    HI (volume.restrict (Set.Ioi t)) (fun u => f (s+u)) a := by
  have := (measurePreserving_add_left volume s).restrict_preimage (measurableSet_Ioi (a := s+t))
  --> this : MeasurePreserving (fun x => s + x) (volume.restrict ((fun x => s + x) ⁻¹' Set.Ioi (s + t))) (volume.restrict (Set.Ioi (s + t)))
  simp only [Set.preimage_const_add_Ioi, add_sub_cancel_left] at this
  --> this : MeasurePreserving (fun x => s + x) (volume.restrict (Set.Ioi t)) (volume.restrict (Set.Ioi (s + t)))
  exact h.eqv (e := MeasurableEquiv.addLeft s) this
lemma Gsub {t r a : ℝ} (ht : 0 < t) {s : Set ℝ} (ms : MeasurableSet s) (hs : ∀ x ∈ s, 0 < x)
    (h : HI (volume.restrict s) (fun x => exp (-(r^2/t)*x^2)) a) :
    HI (volume.restrict ((fun x => t/x^2) '' s)) (fun u => GG u r) (2/√(π*t)/π*a) := by
  have d : ∀ x ∈ s, HasDerivWithinAt (fun x => t/x^2) (-(2*t/x^3)) s x := fun x hx => by
    --> x : ℝ;  hx : x ∈ s  ⊢ HasDerivWithinAt (fun x => t / x ^ 2) (-(2 * t / x ^ 3)) s x
    have := hs x hx
    --> this : 0 < x
    refine (((hasDerivAt_const x t).div (hasDerivAt_pow 2 x) (by positivity)).congr_deriv ?_).hasDerivWithinAt
    --> ⊢ (0 * x ^ 2 - t * (↑2 * x ^ (2 - 1))) / (x ^ 2) ^ 2 = -(2 * t / x ^ 3)
    simp; /-> ⊢ -(t * (2 * x)) / (x ^ 2) ^ 2 = -(2 * t / x ^ 3) -/ field_simp
  have i : Set.InjOn (fun x => t/x^2) s := fun x hx y hy e => by
    --> x : ℝ;  hx : x ∈ s;  y : ℝ;  hy : y ∈ s;  e : (fun x => t / x ^ 2) x = (fun x => t / x ^ 2) y
    --> ⊢ x = y
    have := hs x hx; have := hs y hy
    --> this✝ : 0 < x;  this : 0 < y
    simp only at e; field_simp at e; /-> e : y ^ 2 = x ^ 2 -/ nlinarith
  have e : Set.EqOn (fun x => 2/√(π*t)/π*exp (-(r^2/t)*x^2)) (fun x => |-(2*t/x^3)| • GG (t/x^2) r) s := fun x hx => by
    --> x : ℝ;  hx : x ∈ s
    --> ⊢ (fun x => 2 / √(π * t) / π * rexp (-(r ^ 2 / t) * x ^ 2)) x = (fun x => |(-(2 * t / x ^ 3))| • GG (t / x ^ 2) r) x
    have := hs x hx
    --> this : 0 < x
    simp only [GG, abs_neg, smul_eq_mul]
    --> ⊢ … = |2 * t / x ^ 3| * (rexp (-(t / x ^ 2)⁻¹ * r ^ 2) / √(π * (t / x ^ 2)) ^ 3)
    rw [abs_of_pos (by positivity), ← mul_div_assoc π, sqrt_div (by positivity), sqrt_sq this.le]
    --> ⊢ … = 2 * t / x ^ 3 * (rexp (-(t / x ^ 2)⁻¹ * r ^ 2) / (√(π * t) / x) ^ 3)
    field_simp; /-> ⊢ √(π * t) ^ 2 = π * t -/ rw [sq_sqrt (by positivity)]
  exact ⟨(integrableOn_image_iff_integrableOn_abs_deriv_smul ms d i _).2 (IntegrableOn.congr_fun (h.mul _).i e ms),
    by rw [integral_image_eq_integral_abs_deriv_smul ms d i, ← setIntegral_congr_fun ms e, (h.mul _).e]⟩
lemma Gboys {t : ℝ} (ht : 0 < t) (r : ℝ) : HI (volume.restrict (Set.Ioi t)) (fun u => GG u r)
    (2/√(π*t)/π*∫ x in (0:ℝ)..1, exp (-(r^2/t)*x^2)) := by
  have e : (fun x => t/x^2) '' Set.Ioo 0 1 = Set.Ioi t := by
    ext u; constructor
    --> u : ℝ  ⊢ u ∈ (fun x => t / x ^ 2) '' Set.Ioo 0 1 → u ∈ Set.Ioi t
    · rintro ⟨x, ⟨a,b⟩, rfl⟩
      --> x : ℝ;  a : 0 < x;  b : x < 1  ⊢ (fun x => t / x ^ 2) x ∈ Set.Ioi t
      exact (lt_div_iff₀ (by positivity)).2 (mul_lt_of_lt_one_right ht (by nlinarith))
    --> u : ℝ  ⊢ u ∈ Set.Ioi t → u ∈ (fun x => t / x ^ 2) '' Set.Ioo 0 1
    · intro (h : t < u); have := ht.trans h
      --> h : t < u;  this : 0 < u
      refine ⟨√(t/u), ⟨by positivity, (sqrt_lt' one_pos).2 (by simpa [div_lt_one this])⟩, ?_⟩
      --> ⊢ (fun x => t / x ^ 2) √(t / u) = u
      simp only; rw [sq_sqrt (by positivity)]; /-> ⊢ t / (t / u) = u -/ field_simp
  rw [← e]
  --> ⊢ HI (volume.restrict ((fun x => t / x ^ 2) '' Set.Ioo 0 1)) (fun u => GG u r) …
  exact Gsub ht measurableSet_Ioo (fun x h => h.1) ⟨(Continuous.integrableOn_Icc (by fun_prop)).mono_set Set.Ioo_subset_Icc_self,
    by rw [intervalIntegral.integral_of_le zero_le_one, integral_Ioc_eq_integral_Ioo]⟩
lemma Gcoul {r : ℝ} (hr : 0 < r) : HI vp (fun u => π * GG u r) (1/r) := by
  have e : (fun x : ℝ => 1/x^2) '' Set.Ioi 0 = Set.Ioi 0 := by
    ext u; constructor
    --> u : ℝ  ⊢ u ∈ (fun x => 1 / x ^ 2) '' Set.Ioi 0 → u ∈ Set.Ioi 0
    · rintro ⟨x, (a : 0 < x), rfl⟩; show 0 < 1/x^2; /-> x : ℝ;  a : 0 < x -/ positivity
    --> u : ℝ  ⊢ u ∈ Set.Ioi 0 → u ∈ (fun x => 1 / x ^ 2) '' Set.Ioi 0
    · intro (h : 0 < u); /-> h : 0 < u -/ exact ⟨(√u)⁻¹, by simpa, by simp [h.le]⟩
  have := Gsub (r := r) one_pos (measurableSet_Ioi (a := 0)) (fun x h => h)
    ⟨(integrable_exp_neg_mul_sq (by positivity)).integrableOn, integral_gaussian_Ioi _⟩
  --> this : HI (volume.restrict ((fun x => 1 / x ^ 2) '' Set.Ioi 0)) (fun u => GG u r) (2 / √(π * 1) / π * (√(π / (r ^ 2 / 1)) / 2))
  rw [e] at this
  --> this : HI (volume.restrict (Set.Ioi 0)) (fun u => GG u r) (2 / √(π * 1) / π * (√(π / (r ^ 2 / 1)) / 2))
  refine (this.mul π).cg (fun _ => rfl) ?_
  --> ⊢ π * (2 / √(π * 1) / π * (√(π / (r ^ 2 / 1)) / 2)) = 1 / r
  rw [div_one, sqrt_div pi_pos.le, sqrt_sq hr.le]; /-> ⊢ π * (2 / √(π * 1) / π * (√π / r / 2)) = 1 / r -/ field_simp
lemma KKi {t : ℝ} (ht : 0 < t) (r : ℝ) : HI (volume.restrict (Set.Ioi t)) (fun u => π * GG u r) (KK t r) :=
  (HI.of (Gboys ht r).i).mul π
lemma KK0 (t r : ℝ) : 0 ≤ KK t r := mul_nonneg pi_pos.le (integral_nonneg fun _ => GG0 _ _)
lemma KKle {t r : ℝ} (ht : 0 < t) (hr : 0 < r) : KK t r ≤ 1/r := by
  rw [← (Gcoul hr).e, ← (KKi ht r).e]
  --> ⊢ ∫ (x : ℝ) in Set.Ioi t, π * GG x r ≤ ∫ (x : ℝ), π * GG x r ∂vp
  exact setIntegral_mono_set (Gcoul hr).i (.of_forall fun _ => mul_nonneg pi_pos.le (GG0 _ _)) (.of_forall (Set.Ioi_subset_Ioi ht.le))
lemma GGanti {t r s : ℝ} (ht : 0 < t) (hr : 0 ≤ r) (h : r ≤ s) : π * GG t s ≤ π * GG t r := by
  simp only [GG, neg_mul]; /-> ⊢ π * (rexp (-(t⁻¹ * s ^ 2)) / √(π * t) ^ 3) ≤ π * (rexp (-(t⁻¹ * r ^ 2)) / √(π * t) ^ 3) -/ gcongr
lemma KKanti {t r s : ℝ} (ht : 0 < t) (hr : 0 ≤ r) (h : r ≤ s) : KK t s ≤ KK t r :=
  (KKi ht s).le (KKi ht r) (ae_restrict_of_forall_mem measurableSet_Ioi fun u hu => GGanti (ht.trans hu) hr h)
def vv (t r : ℝ) : ℝ := 1/r - KK t r
lemma vv0 {t r : ℝ} (ht : 0 < t) (hr : 0 < r) : 0 ≤ vv t r := sub_nonneg.2 (KKle ht hr)
lemma vvi {t r : ℝ} (ht : 0 < t) (hr : 0 < r) : HI (volume.restrict (Set.Ioc 0 t)) (fun u => π * GG u r) (vv t r) := by
  refine ⟨IntegrableOn.mono_set (Gcoul hr).i Set.Ioc_subset_Ioi_self, ?_⟩
  --> ⊢ ∫ (x : ℝ) in Set.Ioc 0 t, π * GG x r = vv t r
  rw [← Set.Ioi_diff_Ioi, setIntegral_diff measurableSet_Ioi (Gcoul hr).i (Set.Ioi_subset_Ioi ht.le), (Gcoul hr).e, (KKi ht r).e, vv]
lemma vvdec {t r s : ℝ} (ht : 0 < t) (hr : 0 < r) (h : r ≤ s) : vv t s ≤ exp (-((s^2-r^2)/t)) * vv t r := by
  refine (vvi ht (hr.trans_le h)).le ((vvi ht hr).mul _) (ae_restrict_of_forall_mem measurableSet_Ioc fun u ⟨a,b⟩ => ?_)
  --> u : ℝ;  x✝ : u ∈ Set.Ioc 0 t;  a : 0 < u;  b : u ≤ t
  --> ⊢ π * GG u s ≤ rexp (-((s ^ 2 - r ^ 2) / t)) * (π * GG u r)
  have : π * GG u s = exp (-((s^2-r^2)/u)) * (π * GG u r) := by
    unfold GG; rw [show -u⁻¹*s^2 = -((s^2-r^2)/u) + -u⁻¹*r^2 by ring, exp_add]; /-> ⊢ π * (rexp (-((s ^ 2 - r ^ 2) / u)) * rexp (-u⁻¹ * r ^ 2) / √(π * u) ^ 3) = rexp (-((s ^ 2 - r ^ 2) / u)) * (π * (rexp (-u⁻¹ * r ^ 2) / √(π * u) ^ 3)) -/ ring
  rw [this]; have := GG0 u r; have : 0 ≤ s^2-r^2 := by nlinarith
  --> ⊢ rexp (-((s ^ 2 - r ^ 2) / u)) * (π * GG u r) ≤ rexp (-((s ^ 2 - r ^ 2) / t)) * (π * GG u r)
  gcongr
lemma vvanti {t r s : ℝ} (ht : 0 < t) (hr : 0 < r) (h : r ≤ s) : vv t s ≤ vv t r :=
  (vvi ht (hr.trans_le h)).le (vvi ht hr) (ae_restrict_of_forall_mem measurableSet_Ioc fun u hu => GGanti hu.1 hr.le h)
lemma aene (B : Space) : ∀ᵐ x : Space, 0 < ‖x-B‖ := by
  filter_upwards [Measure.ae_ne volume B] with x h; exact norm_pos_iff.2 (sub_ne_zero.2 h)
lemma GK {s t : ℝ} (hs : 0 < s) (ht : 0 ≤ t) (A B : Space) :
    HI volume (fun x => GG s ‖x-A‖ * KK t ‖x-B‖) (KK (s+t) ‖A-B‖) := by
  refine (HI.fub (ν := volume) (F := fun p : ℝ × Space => π * (GG s ‖p.2-A‖ * GG p.1 ‖p.2-B‖)) (by unfold GG; /-> ⊢ Measurable fun p => π * (rexp (-s⁻¹ * ‖p.2 - A‖ ^ 2) / √(π * s) ^ 3 * (rexp (-p.1⁻¹ * ‖p.2 - B‖ ^ 2) / √(π * p.1) ^ 3)) -/ fun_prop)
    (fun _ => by unfold GG; positivity) (ae_restrict_of_forall_mem measurableSet_Ioi fun u hu =>
      (GGconv hs (ht.trans_lt hu) A B).mul π) (shiftI s (KKi (t := s+t) (by positivity) ‖A-B‖))).right.cg (fun x => ?_) rfl
  --> x : Space
  --> ⊢ ∫ (x_1 : ℝ) in Set.Ioi t, π * (GG s ‖(x_1, x).2 - A‖ * GG (x_1, x).1 ‖(x_1, x).2 - B‖) ∂volume = GG s ‖x - A‖ * KK t ‖x - B‖
  simp only [integral_const_mul, KK]; /-> ⊢ π * (GG s ‖x - A‖ * ∫ (a : ℝ) in Set.Ioi t, GG a ‖x - B‖ ∂volume) = GG s ‖x - A‖ * (π * ∫ (a : ℝ) in Set.Ioi t, GG a ‖x - B‖) -/ ring
lemma GC {s : ℝ} (hs : 0 < s) (A B : Space) : HI volume (fun x => GG s ‖x-A‖ / ‖x-B‖) (KK s ‖A-B‖) := by
  have h := GK hs le_rfl A B
  --> h : HI volume (fun x => GG s ‖x - A‖ * KK 0 ‖x - B‖) (KK (s + 0) ‖A - B‖)
  have e : (fun x => GG s ‖x-A‖ * KK 0 ‖x-B‖) =ᵐ[volume] fun x => GG s ‖x-A‖ / ‖x-B‖ := by
    filter_upwards [aene B] with x h
    --> x : Space;  h : 0 < ‖x - B‖  ⊢ GG s ‖x - A‖ * KK 0 ‖x - B‖ = GG s ‖x - A‖ / ‖x - B‖
    rw [KK, ← integral_const_mul, (Gcoul h).e]; /-> ⊢ GG s ‖x - A‖ * (1 / ‖x - B‖) = GG s ‖x - A‖ / ‖x - B‖ -/ ring
  exact ⟨h.i.congr e, by rw [← integral_congr_ae e, h.e, add_zero]⟩
lemma GGC {s t : ℝ} (hs : 0 < s) (ht : 0 < t) (A B : Space) :
    HI volume (fun p : Space × Space => GG s ‖p.1-A‖ * (GG t ‖p.2-B‖ / ‖p.1-p.2‖)) (KK (s+t) ‖A-B‖) :=
  HI.fub (by unfold GG; fun_prop) (fun _ => by unfold GG; /-> ⊢ 0 ≤ rexp (-s⁻¹ * ‖x✝.1 - A‖ ^ 2) / √(π * s) ^ 3 * (rexp (-t⁻¹ * ‖x✝.2 - B‖ ^ 2) / √(π * t) ^ 3 / ‖x✝.1 - x✝.2‖) -/ positivity)
    (.of_forall fun x => ((GC ht B x).mul (GG s ‖x-A‖)).cg (fun y => by rw [norm_sub_rev y x]) (by rw [norm_sub_rev B])) (GK hs ht.le A B)
lemma KKpsd {ι : Type} [Fintype ι] (t q : ι → ℝ) (A : ι → Space) (ht : ∀ i, 0 < t i) :
    0 ≤ ∑ i, ∑ j, q i * q j * KK (t i+t j) ‖A i-A j‖ := by
  refine (HI.sum univ fun i _ => HI.sum univ fun j _ => (shiftI (t := 0) (f := fun u => π * GG u ‖A i-A j‖) (t i+t j)
    (by rw [add_zero]; exact KKi (add_pos (ht i) (ht j)) ‖A i-A j‖)).mul (q i*q j)).nn
    (ae_restrict_of_forall_mem measurableSet_Ioi fun u (hu : 0 < u) => ?_)
  --> u : ℝ;  hu : 0 < u  ⊢ 0 ≤ ∑ i, ∑ i_1, q i * q i_1 * (π * GG (t i + t i_1 + u) ‖A i - A i_1‖)
  have p i : 0 < t i+u/2 := by linarith [ht i]
  refine ((HI.sum univ fun i _ => HI.sum univ fun j _ => (GGconv (p i) (p j) (A i) (A j)).mul (π*q i*q j)).cg
    (g := fun x => π * (∑ i, q i * GG (t i+u/2) ‖x-A i‖)^2) (fun x => ?_) ?_).nn (.of_forall fun _ => by positivity)
  --> x : Space
  --> ⊢ ∑ i, ∑ i_1, π * q i * q i_1 * (GG (t i + u / 2) ‖x - A i‖ * GG (t i_1 + u / 2) ‖x - A i_1‖) = π * (∑ i, q i * GG (t i + u / 2) ‖x - A i‖) ^ 2
  · rw [sq, sum_mul_sum]; simp only [mul_sum]; congr! 2; /-> x✝¹ : ι;  a✝¹ : x✝¹ ∈ univ;  x✝ : ι;  a✝ : x✝ ∈ univ  ⊢ π * q x✝¹ * q x✝ * (GG (t x✝¹ + u / 2) ‖x - A x✝¹‖ * GG (t x✝ + u / 2) ‖x - A x✝‖) = π * (q x✝¹ * GG (t x✝¹ + u / 2) ‖x - A x✝¹‖ * (q x✝ * GG (t x✝ + u / 2) ‖x - A x✝‖)) -/ ring
  --> ⊢ ∑ i, ∑ i_1, π * q i * q i_1 * GG (t i + u / 2 + (t i_1 + u / 2)) ‖A i - A i_1‖ = …
  · congr! 2 with i _ j; rw [show t i+u/2+(t j+u/2) = t i+t j+u by ring]; /-> i : ι;  a✝¹ : i ∈ univ;  j : ι;  a✝ : j ∈ univ  ⊢ π * q i * q j * GG (t i + t j + u) ‖A i - A j‖ = q i * q j * (π * GG (t i + t j + u) ‖A i - A j‖) -/ ring
lemma gmom {a : ℝ} (h : 0 < a) : HI volume (fun x : Space => ‖x‖^2 * exp (-a*‖x‖^2)) (3/(2*a)*√(π/a)^3) := by
  have e : ∫ x : Space, ‖x‖^2 * exp (-a*‖x‖^2) = 3/(2*a)*√(π/a)^3 := by
    rw [← (gi h).e, integral_fun_norm_addHaar volume (fun r => r^2*exp (-a*r^2)), integral_fun_norm_addHaar volume (fun r => exp (-a*r^2))]
    --> ⊢ Module.finrank ℝ Space • volume.real (Metric.ball 0 1) • ∫ (y : ℝ) in Set.Ioi 0, y ^ (Module.finrank ℝ Space - 1) • (y ^ 2 * rexp (-a * y ^ 2)) = 3 / (2 * a) * Module.finrank ℝ Space • volume.real (Metric.ball 0 1) • ∫ (y : ℝ) in Set.Ioi 0, y ^ (Module.finrank ℝ Space - 1) • rexp (-a * y ^ 2)
    have p := integral_rpow_mul_exp_neg_mul_rpow (p := 2) (q := 2) two_pos (by norm_num) h
    --> p : ∫ (x : ℝ) in Set.Ioi 0, x ^ 2 * rexp (-a * x ^ 2) = a ^ (-(2 + 1) / 2) * (1 / 2) * Gamma ((2 + 1) / 2)
    have q := integral_rpow_mul_exp_neg_mul_rpow (p := 2) (q := 4) two_pos (by norm_num) h
    --> q : ∫ (x : ℝ) in Set.Ioi 0, x ^ 4 * rexp (-a * x ^ 2) = a ^ (-(4 + 1) / 2) * (1 / 2) * Gamma ((4 + 1) / 2)
    rw [show ((4:ℝ)+1)/2 = (2+1)/2+1 by norm_num, Gamma_add_one (by norm_num), show -((4:ℝ)+1)/2 = -(2+1)/2-1 by norm_num, rpow_sub_one h.ne'] at q
    --> q : … = a ^ (-(2 + 1) / 2) / a * (1 / 2) * ((2 + 1) / 2 * Gamma ((2 + 1) / 2))
    simp only [rpow_ofNat] at p q
    simp only [finrank_euclideanSpace_fin, smul_eq_mul, nsmul_eq_mul, ← mul_assoc, ← pow_add, Nat.reduceSub, Nat.reduceAdd, p, q]; /-> ⊢ ↑3 * volume.real (Metric.ball 0 1) * (a ^ (-(2 + 1) / 2) / a) * (1 / 2) * ((2 + 1) / 2) * Gamma ((2 + 1) / 2) = 3 / (2 * a) * ↑3 * volume.real (Metric.ball 0 1) * a ^ (-(2 + 1) / 2) * (1 / 2) * Gamma ((2 + 1) / 2) -/ ring
  exact ⟨Integrable.of_integral_ne_zero (by rw [e]; positivity), e⟩
lemma godd {a : ℝ} (h : 0 < a) (k : Fin 3) : HI volume (fun x : Space => x k * exp (-a*‖x‖^2)) 0 := by
  constructor
  --> ⊢ Integrable (fun x => x.ofLp k * rexp (-a * ‖x‖ ^ 2)) volume
  · refine ((gmom h).add (gi h)).i.mono' (Continuous.aestronglyMeasurable (by fun_prop)) (.of_forall fun x => ?_)
    --> x : Space  ⊢ ‖x.ofLp k * rexp (-a * ‖x‖ ^ 2)‖ ≤ ‖x‖ ^ 2 * rexp (-a * ‖x‖ ^ 2) + rexp (-a * ‖x‖ ^ 2)
    rw [norm_mul, norm_of_nonneg (exp_pos _).le, ← add_one_mul]; gcongr
    --> ⊢ ‖x.ofLp k‖ ≤ ‖x‖ ^ 2 + 1
    nlinarith [PiLp.norm_apply_le x k, sq_nonneg (‖x‖-1), norm_nonneg x]
  --> ⊢ ∫ (x : Space), x.ofLp k * rexp (-a * ‖x‖ ^ 2) = 0
  · have := integral_neg_eq_self (fun x : Space => x k * exp (-a*‖x‖^2)) volume
    --> this : ∫ (x : Space), (-x).ofLp k * rexp (-a * ‖-x‖ ^ 2) = ∫ (x : Space), x.ofLp k * rexp (-a * ‖x‖ ^ 2)
    simp [integral_neg] at this ⊢; /-> this : -∫ (a_1 : Space), a_1.ofLp k * rexp (-(a * ‖a_1‖ ^ 2)) = ∫ (x : Space), x.ofLp k * rexp (-(a * ‖x‖ ^ 2))  ⊢ ∫ (x : Space), x.ofLp k * rexp (-(a * ‖x‖ ^ 2)) = 0 -/ linarith
def gs (a : ℝ) (A x : Space) : ℝ := exp (-a*‖x-A‖^2)
def ov (a b : ℝ) (A B : Space) : ℝ := exp (-(a*b/(a+b))*‖A-B‖^2) * √(π/(a+b))^3
lemma gs_cd (a : ℝ) (A : Space) : ContDiff ℝ (⊤ : ℕ∞) (gs a A) :=
  (contDiff_const.mul ((contDiff_id.sub contDiff_const).norm_sq ℝ)).exp
lemma gs_d (a : ℝ) (A x : Space) (k : Fin 3) : fderiv ℝ (gs a A) x (ee k) = -2*a*(x k-A k)*gs a A x := by
  have : HasFDerivAt (gs a A) _ x := ((((hasFDerivAt_id x).sub_const A).norm_sq).const_mul (-a)).exp
  rw [this.fderiv]; simp [gs, EuclideanSpace.inner_single_right]; ring
lemma gs_G {a b : ℝ} (h : 0 < a+b) (A B x : Space) : gs a A x * gs b B x = ov a b A B * GG (1/(a+b)) ‖x-ctr a b A B‖ := by
  rw [gs, gs, gprod h, ov, GG]; /-> ⊢ rexp (-(a * b / (a + b)) * ‖A - B‖ ^ 2) * rexp (-(a + b) * ‖x - ctr a b A B‖ ^ 2) = rexp (-(a * b / (a + b)) * ‖A - B‖ ^ 2) * √(π / (a + b)) ^ 3 * (rexp (-(1 / (a + b))⁻¹ * ‖x - ctr a b A B‖ ^ 2) / √(π * (1 / (a + b))) ^ 3) -/ field_simp
lemma gs_T {a b : ℝ} (h : 0 < a+b) (A B : Space) : HI volume (fun x => ∑ k, fderiv ℝ (gs a A) x (ee k) * fderiv ℝ (gs b B) x (ee k))
    (ov a b A B * (a*b/(a+b)) * (6-4*(a*b/(a+b))*‖A-B‖^2)) := by
  refine (((((gmom h).add (HI.sum univ fun k _ => (godd h k).mul ((a-b)/(a+b)*(A k-B k)))).sub
    ((gi h).mul (a*b/(a+b)^2*‖A-B‖^2))).sh (ctr a b A B)).mul (4*a*b*exp (-(a*b/(a+b))*‖A-B‖^2))).cg (fun x => ?_) (by simp only [mul_zero, sum_const_zero]; unfold ov; field_simp; /-> ⊢ 4 * a * b * ((a + b) * (3 * √(π / (a + b)) ^ 3 + (a + b) * 2 * 0) - a * b * ‖A - B‖ ^ 2 * 2 * √(π / (a + b)) ^ 3) = a * b * 2 * √(π / (a + b)) ^ 3 * ((a + b) * 6 - 4 * a * b * ‖A - B‖ ^ 2) -/ ring)
  --> x : Space
  --> ⊢ 4 * a * b * rexp (-(a * b / (a + b)) * ‖A - B‖ ^ 2) * (‖x - ctr a b A B‖ ^ 2 * rexp (-(a + b) * ‖x - ctr a b A B‖ ^ 2) + ∑ i, (a - b) / (a + b) * (A.ofLp i - B.ofLp i) * ((x - ctr a b A B).ofLp i * rexp (-(a + b) * ‖x - ctr a b A B‖ ^ 2)) - a * b / (a + b) ^ 2 * ‖A - B‖ ^ 2 * rexp (-(a + b) * ‖x - ctr a b A B‖ ^ 2)) = …
  simp only [gs_d, mul_mul_mul_comm _ (gs a A x) _ (gs b B x)]; simp only [gs, gprod h]
  --> ⊢ … * (… + ∑ x_1, (a - b) / (a + b) * (A.ofLp x_1 - B.ofLp x_1) * ((x - ctr a b A B).ofLp x_1 * …) - …) = ∑ x_1, -2 * a * (x.ofLp x_1 - A.ofLp x_1) * (-2 * b * (x.ofLp x_1 - B.ofLp x_1)) * (rexp (-(a * b / (a + b)) * ‖A - B‖ ^ 2) * rexp (-(a + b) * ‖x - ctr a b A B‖ ^ 2))
  generalize exp _ = u; generalize exp _ = v
  --> u v : ℝ
  --> ⊢ 4 * a * b * u * (‖x - ctr a b A B‖ ^ 2 * v + ∑ x_1, … * ((x - ctr a b A B).ofLp x_1 * v) - a * b / (a + b) ^ 2 * ‖A - B‖ ^ 2 * v) = ∑ x_1, … * (u * v)
  simp [nsq, ctr, Fin.sum_univ_three]; field_simp; ring
lemma insMP {n : ℕ} (i : Fin (n+1)) : MeasurePreserving (MeasurableEquiv.piFinSuccAbove (fun _ => Space) i) volume (volume.prod volume) :=
  volume_preserving_piFinSuccAbove _ i
lemma symsum {n : ℕ} (f : Fin n → Fin n → ℝ) (h : ∀ i j, f i j = f j i) :
    ∑ i, ∑ j, f i j = 2 * ∑ i, ∑ j ∈ Iio i, f i j + ∑ i, f i i := …  -- left out, as it's much like another proof
lemma fd_line {E : Type} [NormedAddCommGroup E] [NormedSpace ℝ E] {f : E → ℝ} (h : ContDiff ℝ (⊤ : ℕ∞) f) (x v : E) :
    HasDerivAt (fun t : ℝ => f (x+t•v)) (fderiv ℝ f x v) 0 := (h.differentiable (by simp) x).hasFDerivAt.hasLineDerivAt v

end SA
section SU
lemma varia {N : ℕ} (m q : Fin N → ℝ) (lab : Fin N → ℕ) (nu) (hm : ∀ i, 0 < m i) {b n e : ℝ}
    (hb : ∀ ψ, (moving N m q lab [] nu).IsState ψ → b ≤ (moving N m q lab [] nu).energy ψ)
    {ψ} (cd : ContDiff ℝ (⊤ : ℕ∞) ψ) (al : (moving N m q lab [] nu).Allowed ψ)
    (hn : HI volume (fun x => ψ x^2) n) {t : ℝ} (ht : HI volume (kinetic m ψ) t)
    (he : HI volume (fun x => (moving N m q lab [] nu).potential x * ψ x^2) e) : b*n ≤ t+e := by
  set S := moving N m q lab [] nu
  have h1 (f) (c : ContDiff ℝ (⊤ : ℕ∞) f) (s : HasCompactSupport f) (a : S.Allowed f) (p : 0 < ∫ x, f x^2) : b * ∫ x, f x^2 ≤ S.energy f := by
    obtain ⟨k, hk⟩ : ∃ k : ℝ, k^2 = (∫ x, f x^2)⁻¹ := ⟨_, sq_sqrt (by positivity)⟩
    have := hb (fun x => k * f x) ⟨contDiff_const.mul c, s.mul_left, fun i j u v x => by simp [a i j u v x], by
      --> ⊢ ∫ (x : Fin N → Space), (fun x => k * f x) x ^ 2 = 1
      simp only [mul_pow, integral_const_mul, hk]; /-> ⊢ (∫ (x : Fin N → Space), f x ^ 2)⁻¹ * ∫ (a : Fin N → Space), f a ^ 2 = 1 -/ field_simp⟩
    --> this : b ≤ S.energy fun x => k * f x
    rw [← le_div_iff₀ p, div_eq_inv_mul, ← hk, Particles.energy, ← integral_const_mul]
    --> ⊢ b ≤ ∫ (a : Fin N → Space), k ^ 2 * (kinetic S.mass f a + S.potential a * f a ^ 2)
    refine this.trans_eq (integral_congr_ae (.of_forall fun x => ?_))
    --> x : Fin N → Space
    --> ⊢ (fun x => kinetic S.mass (fun x => k * f x) x + S.potential x * (fun x => k * f x) x ^ 2) x = (fun a => …) x
    simp only [kinetic, fderiv_const_mul (c.differentiable (by simp) x), ContinuousLinearMap.smul_apply, smul_eq_mul, mul_pow, mul_div_assoc, ← mul_sum]; /-> ⊢ k ^ 2 * ∑ i, ∑ i_1, (fderiv ℝ f x) (Pi.single i (EuclideanSpace.single i_1 1)) ^ 2 / (2 * S.mass i) + S.potential x * (k ^ 2 * f x ^ 2) = k ^ 2 * (∑ i, ∑ k, (fderiv ℝ f x) (Pi.single i (EuclideanSpace.single k 1)) ^ 2 / (2 * S.mass i) + S.potential x * f x ^ 2) -/ ring
  rcases (hn.nn (.of_forall fun _ => sq_nonneg _)).eq_or_lt with z|z
  --> z : 0 = n
  · have := (integral_eq_zero_iff_of_nonneg (fun x => sq_nonneg (ψ x)) hn.i).1 (hn.e.trans z.symm)
    --> this : (fun x => ψ x ^ 2) =ᵐ[volume] 0
    rw [← z, mul_zero]
    --> ⊢ 0 ≤ t + e
    refine (ht.add he).nn (this.mono fun x (h : ψ x^2 = 0) => ?_)
    --> x : Fin N → Space;  h : ψ x ^ 2 = 0  ⊢ 0 ≤ kinetic m ψ x + S.potential x * ψ x ^ 2
    rw [h, mul_zero, add_zero]; /-> ⊢ 0 ≤ kinetic m ψ x -/ exact sum_nonneg fun i _ => by have := hm i; /-> i : Fin N;  x✝ : i ∈ univ;  this : 0 < m i  ⊢ 0 ≤ ∑ k, (fderiv ℝ ψ x) (Pi.single i (EuclideanSpace.single k 1)) ^ 2 / (2 * m i) -/ positivity
  --> z : 0 < n
  let B : ContDiffBump (0 : Space) := ⟨1, 2, one_pos, one_lt_two⟩
  obtain ⟨χ, c1, c2, c3, c4, c5⟩ : ∃ χ : (Fin N → Space) → ℝ, ContDiff ℝ (⊤ : ℕ∞) χ ∧ HasCompactSupport χ ∧ χ 0 = 1 ∧ (∀ x, χ x^2 ≤ 1) ∧ ∀ x (σ : Equiv.Perm _), χ (x ∘ σ) = χ x := by
    refine ⟨fun x => ∏ i, B (x i), contDiff_prod fun i _ => B.contDiff.comp (contDiff_apply ℝ _ i), ?_, ?_, fun x => ?_, fun x σ => Equiv.prod_comp σ fun i => B (x i)⟩
    --> ⊢ HasCompactSupport fun x => ∏ i, ↑B (x i)
    · refine .intro (isCompact_univ_pi fun _ => B.hasCompactSupport) fun x h => ?_
      --> x : Fin N → Space;  h : x ∉ Set.univ.pi fun x => tsupport ↑B  ⊢ ∏ i, ↑B (x i) = 0
      simp only [Set.mem_univ_pi, not_forall] at h; obtain ⟨i,h⟩ := h
      --> i : Fin N;  h : x i ∉ tsupport ↑B
      exact prod_eq_zero (mem_univ i) (image_eq_zero_of_notMem_tsupport h)
    --> ⊢ (fun x => ∏ i, ↑B (x i)) 0 = 1
    · exact prod_eq_one fun _ _ => B.one_of_mem_closedBall (by simp [B])
    --> x : Fin N → Space  ⊢ (fun x => ∏ i, ↑B (x i)) x ^ 2 ≤ 1
    · exact pow_le_one₀ (prod_nonneg fun _ _ => B.nonneg) (prod_le_one (fun _ _ => B.nonneg) fun _ _ => B.le_one)
  --> χ : (Fin N → Space) → ℝ;  c1 : ContDiff ℝ (↑⊤) χ;  c2 : HasCompactSupport χ;  c3 : χ 0 = 1
  --> c4 : ∀ (x : Fin N → Space), χ x ^ 2 ≤ 1
  --> c5 : ∀ (x : Fin N → Space) (σ : Equiv.Perm (Fin N)), χ (x ∘ ⇑σ) = χ x
  have cc := c1.continuous; have cf := c1.continuous_fderiv (by simp)
  --> cc : Continuous χ;  cf : Continuous (fderiv ℝ χ)
  have pc := cd.continuous; have pf := cd.continuous_fderiv (by simp)
  --> pc : Continuous ψ;  pf : Continuous (fderiv ℝ ψ)
  choose M hM using fun v => (c2.fderiv_apply ℝ v).exists_bound_of_continuous (by fun_prop)
  --> M : (Fin N → Space) → ℝ;  hM : ∀ (v x : Fin N → Space), ‖(fderiv ℝ χ x) v‖ ≤ M v
  let v (i : Fin N) (k : Fin 3) : Fin N → Space := Pi.single i (ee k)
  let F (s : ℝ) x := (∑ i, ∑ k, (χ (s•x) * fderiv ℝ ψ x (v i k) + s * fderiv ℝ χ (s•x) (v i k) * ψ x)^2/(2*m i)) + χ (s•x)^2 * (S.potential x * ψ x^2)
  have l1 : ContinuousAt (fun s => ∫ x, F s x) 0 := by
    refine continuousAt_of_dominated (bound := fun x => 2*kinetic m ψ x + (∑ i, ∑ k, 2*M (v i k)^2/(2*m i))*ψ x^2 + ‖S.potential x * ψ x^2‖)
      (.of_forall fun s => (Continuous.aestronglyMeasurable (by fun_prop)).add ((Continuous.aestronglyMeasurable (by fun_prop)).mul he.i.1)) ?_
      (((ht.mul _).add (hn.mul _)).i.add he.i.norm) (.of_forall fun x => Continuous.continuousAt (by simp only [F]; /-> x : Fin N → Space  ⊢ Continuous fun x_1 => ∑ i, ∑ k, (χ (x_1 • x) * (fderiv ℝ ψ x) (v i k) + x_1 * (fderiv ℝ χ (x_1 • x)) (v i k) * ψ x) ^ 2 / (2 * m i) + χ (x_1 • x) ^ 2 * (S.potential x * ψ x ^ 2) -/ fun_prop))
    --> ⊢ ∀ᶠ (x : ℝ) in nhds 0, ∀ᵐ (a : Fin N → Space), ‖F x a‖ ≤ 2 * kinetic m ψ a + (∑ i, ∑ k, 2 * M (v i k) ^ 2 / (2 * m i)) * ψ a ^ 2 + ‖S.potential a * ψ a ^ 2‖
    filter_upwards [Ioo_mem_nhds (show (-1:ℝ) < 0 by norm_num) one_pos] with s hs
    --> s : ℝ;  hs : s ∈ Set.Ioo (-1) 1  ⊢ ∀ᵐ (a : Fin N → Space), ‖F s a‖ ≤ …
    refine .of_forall fun x => (norm_add_le _ _).trans (add_le_add ?_ ?_)
    --> x : Fin N → Space
    --> ⊢ ‖∑ i, ∑ k, (χ (s • x) * (fderiv ℝ ψ x) (v i k) + s * (fderiv ℝ χ (s • x)) (v i k) * ψ x) ^ 2 / (2 * m i)‖ ≤ 2 * kinetic m ψ x + … * ψ x ^ 2
    · rw [norm_of_nonneg (sum_nonneg fun i _ => by have := hm i; /-> i : Fin N;  x✝ : i ∈ univ;  this : 0 < m i  ⊢ 0 ≤ ∑ k, (χ (s • x) * (fderiv ℝ ψ x) (v i k) + s * (fderiv ℝ χ (s • x)) (v i k) * ψ x) ^ 2 / (2 * m i) -/ positivity)]
      --> ⊢ ∑ i, ∑ k, (χ (s • x) * (fderiv ℝ ψ x) (v i k) + s * (fderiv ℝ χ (s • x)) (v i k) * ψ x) ^ 2 / (2 * m i) ≤ 2 * kinetic m ψ x + (∑ i, ∑ k, 2 * M (v i k) ^ 2 / (2 * m i)) * ψ x ^ 2
      simp only [kinetic, mul_sum, sum_mul, ← sum_add_distrib]
      --> ⊢ … ≤ ∑ x_1, ∑ x_2, (2 * ((fderiv ℝ ψ x) (Pi.single x_1 (EuclideanSpace.single x_2 1)) ^ 2 / (2 * m x_1)) + 2 * M (v x_1 x_2) ^ 2 / (2 * m x_1) * ψ x ^ 2)
      refine sum_le_sum fun i _ => sum_le_sum fun k _ => ?_
      --> i : Fin N;  x✝¹ : i ∈ univ;  k : Fin 3;  x✝ : k ∈ univ
      --> ⊢ … ≤ 2 * ((fderiv ℝ ψ x) (Pi.single i (EuclideanSpace.single k 1)) ^ 2 / (2 * m i)) + 2 * M (v i k) ^ 2 / (2 * m i) * ψ x ^ 2
      have key (a b c d M : ℝ) (h : a^2 ≤ 1) (k : ‖c‖ ≤ M) : (a*b+s*c*d)^2/(2*m i) ≤ 2*(b^2/(2*m i))+2*M^2/(2*m i)*d^2 := by
        have := hm i
        --> this : 0 < m i
        have u : c^2 ≤ M^2 := sq_le_sq' (abs_le.1 k).1 (abs_le.1 k).2
        have w : s^2 ≤ 1 := by nlinarith [hs.1, hs.2]
        have : s^2*c^2*d^2 ≤ 1*M^2*d^2 := by gcongr
        field_simp; /-> ⊢ (a * b + s * c * d) ^ 2 ≤ 2 * (b ^ 2 + d ^ 2 * M ^ 2) -/ nlinarith [sq_nonneg (a*b-s*c*d), mul_le_mul_of_nonneg_right h (sq_nonneg b)]
      exact key _ _ _ _ _ (c4 _) (hM _ _)
    --> x : Fin N → Space  ⊢ ‖χ (s • x) ^ 2 * (S.potential x * ψ x ^ 2)‖ ≤ ‖S.potential x * ψ x ^ 2‖
    · rw [norm_mul, norm_of_nonneg (sq_nonneg (χ _))]; /-> ⊢ χ (s • x) ^ 2 * ‖S.potential x * ψ x ^ 2‖ ≤ ‖S.potential x * ψ x ^ 2‖ -/ exact mul_le_of_le_one_left (norm_nonneg _) (c4 _)
  have l2 : ContinuousAt (fun s : ℝ => ∫ x, (χ (s•x) * ψ x)^2) 0 :=
    continuousAt_of_dominated (.of_forall fun s => Continuous.aestronglyMeasurable (by fun_prop))
      (.of_forall fun s => .of_forall fun x => by rw [norm_of_nonneg (sq_nonneg _), mul_pow]; /-> s : ℝ;  x : Fin N → Space  ⊢ χ (s • x) ^ 2 * ψ x ^ 2 ≤ ψ x ^ 2 -/ exact mul_le_of_le_one_left (sq_nonneg _) (c4 _))
      hn.i (.of_forall fun x => Continuous.continuousAt (by fun_prop))
  have e1 : ∫ x, F 0 x = t+e := by rw [← (ht.add he).e]; /-> ⊢ ∫ (x : Fin N → Space), F 0 x = ∫ (x : Fin N → Space), kinetic m ψ x + S.potential x * ψ x ^ 2 -/ simp [F, c3, kinetic, v]
  have l1 := l1.tendsto.mono_left (nhdsWithin_le_nhds (s := Set.Ioi 0))
  --> l1 : Filter.Tendsto … (nhdsWithin 0 (Set.Ioi 0)) (nhds (∫ (x : Fin N → Space), F 0 x))
  have l2 := l2.tendsto.mono_left (nhdsWithin_le_nhds (s := Set.Ioi 0))
  --> l2 : Filter.Tendsto … (nhdsWithin 0 (Set.Ioi 0)) (nhds (∫ (x : Fin N → Space), (χ (0 • x) * ψ x) ^ 2))
  simp only [e1, zero_smul, c3, one_mul, hn.e] at l1 l2
  --> l1 : Filter.Tendsto (fun s => ∫ (x : Fin N → Space), F s x) (nhdsWithin 0 (Set.Ioi 0)) (nhds (t + e))
  --> l2 : Filter.Tendsto (fun s => ∫ (x : Fin N → Space), (χ (s • x) * ψ x) ^ 2) (nhdsWithin 0 (Set.Ioi 0)) (nhds n)
  refine le_of_tendsto_of_tendsto (l2.const_mul b) l1 ?_
  --> ⊢ (fun x => b * ∫ (x_1 : Fin N → Space), (χ (x • x_1) * ψ x_1) ^ 2) ≤ᶠ[nhdsWithin 0 (Set.Ioi 0)] fun s => ∫ (x : Fin N → Space), F s x
  filter_upwards [self_mem_nhdsWithin, l2.eventually (lt_mem_nhds z)] with s (hs : 0 < s) p
  --> s : ℝ;  hs : 0 < s;  p : 0 < ∫ (x : Fin N → Space), (χ (s • x) * ψ x) ^ 2
  --> ⊢ b * ∫ (x : Fin N → Space), (χ (s • x) * ψ x) ^ 2 ≤ ∫ (x : Fin N → Space), F s x
  refine (h1 (fun x => χ (s•x) * ψ x) (by fun_prop) (c2.comp_smul hs.ne').mul_right (fun i j u w x => ?_) p).trans_eq (integral_congr_ae (.of_forall fun x => ?_))
  --> i j : Fin N;  u : i ≠ j;  w : lab i = lab j;  x : Fin N → Space
  --> ⊢ (fun x => χ (s • x) * ψ x) (x ∘ ⇑(Equiv.swap i j)) = if lab i ∈ [] then (fun x => χ (s • x) * ψ x) x else -(fun x => χ (s • x) * ψ x) x
  · have : χ (s • (x ∘ Equiv.swap i j)) = χ (s•x) := c5 (s•x) _
    simp [al i j u w x, this]
  --> x : Fin N → Space
  --> ⊢ (fun x => kinetic S.mass (fun x => χ (s • x) * ψ x) x + S.potential x * (fun x => χ (s • x) * ψ x) x ^ 2) x = F s x
  · have d : HasFDerivAt (fun x => χ (s•x) * ψ x) _ x := ((c1.differentiable (by simp) (s•x)).hasFDerivAt.comp x ((hasFDerivAt_id x).const_smul s)).mul (cd.differentiable (by simp) x).hasFDerivAt
    --> d : HasFDerivAt (fun x => χ (s • x) * ψ x) ((χ ∘ HSMul.hSMul s) x • fderiv ℝ ψ x + ψ x • fderiv ℝ χ (s • x) ∘SL (s • ContinuousLinearMap.id ℝ (Fin N → Space))) x
    simp only [kinetic, d.fderiv, F]; congr 1
    --> ⊢ ∑ x_1, ∑ x_2, ((χ ∘ HSMul.hSMul s) x • fderiv ℝ ψ x + ψ x • fderiv ℝ χ (s • x) ∘SL (s • ContinuousLinearMap.id ℝ (Fin N → Space))) (Pi.single x_1 (EuclideanSpace.single x_2 1)) ^ 2 / (2 * S.mass x_1) = ∑ i, ∑ k, (χ (s • x) * (fderiv ℝ ψ x) (v i k) + s * (fderiv ℝ χ (s • x)) (v i k) * ψ x) ^ 2 / (2 * m i)
    · refine sum_congr rfl fun i _ => sum_congr rfl fun k _ => ?_
      --> i : Fin N;  x✝¹ : i ∈ univ;  k : Fin 3;  x✝ : k ∈ univ
      --> ⊢ … (Pi.single i (EuclideanSpace.single k 1)) ^ 2 / (2 * S.mass i) = …
      simp [v, S, moving]; /-> ⊢ (χ (s • x) * (fderiv ℝ ψ x) … + ψ x * (s * (fderiv ℝ χ (s • x)) (Pi.single i (EuclideanSpace.single k 1)))) ^ 2 / (2 * m i) = (χ (s • x) * (fderiv ℝ ψ x) (Pi.single i (ee k)) + s * (fderiv ℝ χ (s • x)) (Pi.single i (ee k)) * ψ x) ^ 2 / (2 * m i) -/ ring
    --> ⊢ S.potential x * (χ (s • x) * ψ x) ^ 2 = χ (s • x) ^ 2 * (S.potential x * ψ x ^ 2)
    · ring
lemma HIpi {N : ℕ} {h : Fin N → Space → ℝ} {a : Fin N → ℝ} (H : ∀ k, HI volume (h k) (a k)) :
    HI volume (fun x : Fin N → Space => ∏ k, h k (x k)) (∏ k, a k) :=
  ⟨Integrable.fintype_prod fun k => (H k).i, by rw [integral_fintype_prod_volume_eq_prod]; simp only [(H _).e]⟩
lemma perase {N : ℕ} (i : Fin (N+1)) (f : Fin (N+1) → ℝ) : ∏ k ∈ univ.erase i, f k = ∏ k, f (i.succAbove k) := by
  rw [Fin.univ_succAbove _ i, erase_cons, prod_map]; rfl
lemma HI1 {h : Fin 22 → Space → ℝ} {a : Fin 22 → ℝ} (H : ∀ k, HI volume (h k) (a k)) (i : Fin 22) {o : Space → ℝ} {b} (O : HI volume o b) :
    HI volume (fun x : Fin 22 → Space => o (x i) * ∏ k ∈ univ.erase i, h k (x k)) (b * ∏ k ∈ univ.erase i, a k) := by
  simp only [perase]; /-> ⊢ HI volume (fun x => o (x i) * ∏ k, h (i.succAbove k) (x (i.succAbove k))) (b * ∏ k, a (i.succAbove k)) -/ exact (O.prod (HIpi fun k => H (i.succAbove k))).eqv (insMP i)
lemma HI2 {h : Fin 22 → Space → ℝ} {a : Fin 22 → ℝ} (H : ∀ k, HI volume (h k) (a k)) {i j : Fin 22} (ij : j ≠ i) {o : Space × Space → ℝ} {b} (O : HI volume o b) :
    HI volume (fun x : Fin 22 → Space => o (x i, x j) * ∏ k ∈ (univ.erase i).erase j, h k (x k)) (b * ∏ k ∈ (univ.erase i).erase j, a k) := by
  obtain ⟨j, rfl⟩ := Fin.exists_succAbove_eq ij
  --> j : Fin 21;  ij : i.succAbove j ≠ i
  --> ⊢ HI volume (fun x => o (x i, x (i.succAbove j)) * ∏ k ∈ (univ.erase i).erase (i.succAbove j), h k (x k)) (b * ∏ k ∈ (univ.erase i).erase (i.succAbove j), a k)
  have e (f : Fin 22 → ℝ) : ∏ k ∈ (univ.erase i).erase (i.succAbove j), f k = ∏ k, f (i.succAbove (j.succAbove k)) := by
    rw [Fin.univ_succAbove _ i, erase_cons]; erw [← map_erase i.succAboveEmb]; rw [prod_map, perase]; /-> ⊢ ∏ k, f (i.succAboveEmb (j.succAbove k)) = ∏ k, f (i.succAbove (j.succAbove k)) -/ rfl
  simp only [e]
  --> ⊢ HI volume (fun x => o (x i, x (i.succAbove j)) * ∏ k, h (i.succAbove (j.succAbove k)) (x (i.succAbove (j.succAbove k)))) (b * ∏ k, a (i.succAbove (j.succAbove k)))
  exact (((O.prod (HIpi fun k => H (i.succAbove (j.succAbove k)))).eqv ((measurePreserving_prodAssoc volume volume volume).symm _)).eqv
    (e := (MeasurableEquiv.refl Space).prodCongr (MeasurableEquiv.piFinSuccAbove (fun _ => Space) j)) ((MeasurePreserving.id volume).prod (insMP j))).eqv (insMP i)
section Slater
variable {N : ℕ}
def sg (σ : Equiv.Perm (Fin N)) : ℝ := ((Equiv.Perm.sign σ : ℤ) : ℝ)
lemma sg2 (σ : Equiv.Perm (Fin N)) : sg σ * sg σ = 1 := by
  unfold sg; rcases Int.units_eq_one_or (Equiv.Perm.sign σ) with h|h <;> simp [h]
lemma sgs (σ : Equiv.Perm (Fin N)) {i j} (h : i ≠ j) : sg (σ * Equiv.swap i j) = -sg σ := by simp [sg, h]
@[irreducible] def PG (lab : Fin N → ℕ) : Finset (Equiv.Perm (Fin N)) := univ.filter fun σ => ∀ i, lab (σ i) = lab i
lemma mPG {lab : Fin N → ℕ} {σ} : σ ∈ PG lab ↔ ∀ i, lab (σ i) = lab i := by simp [PG]
lemma sPG {lab : Fin N → ℕ} {σ i j} (h : σ ∈ PG lab) (e : lab i = lab j) : σ * Equiv.swap i j ∈ PG lab := by
  rw [mPG] at *; intro k; simp only [Equiv.Perm.mul_apply, h]; /-> h : ∀ (i : Fin N), lab (σ i) = lab i;  k : Fin N  ⊢ lab ((Equiv.swap i j) k) = lab k -/ grind
def SL (lab : Fin N → ℕ) (φ : Fin N → Space → ℝ) (x : Fin N → Space) : ℝ := ∑ σ ∈ PG lab, sg σ * ∏ i, φ (σ i) (x i)
lemma perm2 {σ τ : Equiv.Perm (Fin N)} {i j} (h : ∀ k, k ≠ i → k ≠ j → σ k = τ k) : τ = σ ∨ τ = σ * Equiv.swap i j := …  -- left out, as it's proved elsewhere
lemma slater (m q : Fin 22 → ℝ) (lab : Fin 22 → ℕ) (nu : List (ℝ × Space)) (hm : ∀ i, 0 < m i)
    (hl : ∀ i j, lab i = lab j → m i = m j ∧ q i = q j) {b : ℝ}
    (hb : ∀ ψ, (moving 22 m q lab [] nu).IsState ψ → b ≤ (moving 22 m q lab [] nu).energy ψ)
    (φ : Fin 22 → Space → ℝ) (cd : ∀ i, ContDiff ℝ (⊤ : ℕ∞) (φ i)) {S T V : Fin 22 → Fin 22 → ℝ} {W : Fin 22 → Fin 22 → Fin 22 → Fin 22 → ℝ}
    (hS : ∀ i j, HI volume (fun x => φ i x * φ j x) (S i j)) (on : ∀ i j, lab i = lab j → S i j = if i = j then 1 else 0)
    (hT : ∀ i j, HI volume (fun x => ∑ k, fderiv ℝ (φ i) x (ee k) * fderiv ℝ (φ j) x (ee k)) (T i j))
    (hV : ∀ i j, HI volume (fun x => φ i x * φ j x * (nu.map fun n => n.1/‖x-n.2‖).sum) (V i j))
    (hW : ∀ i j k l, HI volume (fun p : Space × Space => φ i p.1 * φ j p.1 * (φ k p.2 * φ l p.2 / ‖p.1-p.2‖)) (W i j k l)) :
    b ≤ ∑ i, 1/(2*m i) * T i i + ∑ i, q i * V i i + (∑ i, ∑ j, q i*q j*(W i i j j - if lab i = lab j then W i j j i else 0))/2 + nuclearRepulsion nu := by
  set P := PG lab
  have H {σ τ} (a : σ ∈ P) (b : τ ∈ P) k : HI volume (fun x => φ (σ k) x * φ (τ k) x) (if σ k = τ k then 1 else 0) :=
    (hS _ _).cg (fun _ => rfl) (on _ _ (by rw [mPG.1 a, mPG.1 b]))
  have sq' x : SL lab φ x^2 = ∑ σ ∈ P, ∑ τ ∈ P, sg σ * sg τ * ∏ k, φ (σ k) (x k) * φ (τ k) (x k) := by
    rw [sq, SL, sum_mul_sum]; refine sum_congr rfl fun σ _ => sum_congr rfl fun τ _ => ?_
    --> σ : Equiv.Perm (Fin 22);  x✝¹ : σ ∈ P;  τ : Equiv.Perm (Fin 22);  x✝ : τ ∈ P
    --> ⊢ (sg σ * ∏ i, φ (σ i) (x i)) * (sg τ * ∏ i, φ (τ i) (x i)) = sg σ * sg τ * ∏ k, φ (σ k) (x k) * φ (τ k) (x k)
    rw [prod_mul_distrib]; /-> ⊢ … = sg σ * sg τ * ((∏ x_1, φ (σ x_1) (x x_1)) * ∏ x_1, φ (τ x_1) (x x_1)) -/ ring
  have n : HI volume (fun x => SL lab φ x^2) P.card := by
    refine (HI.sum P fun σ a => HI.sum P fun τ b => (HIpi (H a b)).mul (sg σ*sg τ)).cg (fun x => (sq' x).symm) ?_
    --> ⊢ (∑ i ∈ P, ∑ i_1 ∈ P, sg i * sg i_1 * ∏ k, if i k = i_1 k then 1 else 0) = ↑(#P)
    simp only [prod_boole, mem_univ, true_imp_iff, ← Equiv.ext_iff]; /-> ⊢ (∑ x ∈ P, ∑ x_1 ∈ P, sg x * sg x_1 * if x = x_1 then 1 else 0) = ↑(#P) -/ simp +contextual [sg2]
  have one {o : Fin 22 → Fin 22 → Space → ℝ} {M : Fin 22 → Fin 22 → ℝ} (O : ∀ i j, HI volume (o i j) (M i j)) (c : Fin 22 → ℝ) (hc : ∀ i j, lab i = lab j → c i = c j) :
      HI volume (fun x : Fin 22 → Space => ∑ i, c i * ∑ σ ∈ P, ∑ τ ∈ P, sg σ * sg τ * (o (σ i) (τ i) (x i) * ∏ k ∈ univ.erase i, φ (σ k) (x k) * φ (τ k) (x k))) (P.card * ∑ i, c i * M i i) := by
    refine (HI.sum univ fun i _ => (HI.sum P fun σ a => HI.sum P fun τ b => (HI1 (H a b) i (O (σ i) (τ i))).mul (sg σ*sg τ)).mul (c i)).cg (fun _ => rfl) ?_
    --> ⊢ ∑ i, c i * ∑ i_1 ∈ P, ∑ i_2 ∈ P, sg i_1 * sg i_2 * (M (i_1 i) (i_2 i) * ∏ k ∈ univ.erase i, if i_1 k = i_2 k then 1 else 0) = ↑(#P) * ∑ i, c i * M i i
    rw [← nsmul_eq_mul, ← sum_const]; simp only [mul_sum P]; rw [sum_comm]
    --> ⊢ ∑ y ∈ P, ∑ x, ∑ i ∈ P, c x * (sg y * sg i * (M (y x) (i x) * ∏ k ∈ univ.erase x, if y k = i k then 1 else 0)) = ∑ _x ∈ P, ∑ i, c i * M i i
    refine sum_congr rfl fun σ a => ?_
    --> σ : Equiv.Perm (Fin 22);  a : σ ∈ P
    --> ⊢ ∑ x, ∑ i ∈ P, c x * (sg σ * sg i * (M (σ x) (i x) * ∏ k ∈ univ.erase x, if σ k = i k then 1 else 0)) = ∑ i, c i * M i i
    rw [← Equiv.sum_comp σ fun i => c i * M i i]; refine sum_congr rfl fun i _ => ?_
    --> i : Fin 22;  x✝ : i ∈ univ
    --> ⊢ ∑ i_1 ∈ P, c i * (sg σ * sg i_1 * (M (σ i) (i_1 i) * ∏ k ∈ univ.erase i, if σ k = i_1 k then 1 else 0)) = c (σ i) * M (σ i) (σ i)
    rw [sum_eq_single_of_mem σ a, sg2, hc _ _ (mPG.1 a i)]; /-> ⊢ c i * (1 * (M (σ i) (σ i) * ∏ k ∈ univ.erase i, if σ k = σ k then 1 else 0)) = c i * M (σ i) (σ i) -/ simp
    --> ⊢ ∀ b ∈ P, b ≠ σ → c i * (sg σ * sg b * (M (σ i) (b i) * ∏ k ∈ univ.erase i, if σ k = b k then 1 else 0)) = 0
    intro τ _ ne; rw [prod_boole, if_neg]; /-> τ : Equiv.Perm (Fin 22);  a✝ : τ ∈ P;  ne : τ ≠ σ  ⊢ c i * (sg σ * sg τ * (M (σ i) (τ i) * 0)) = 0 -/ simp
    --> τ : Equiv.Perm (Fin 22);  a✝ : τ ∈ P;  ne : τ ≠ σ  ⊢ ¬∀ i_1 ∈ univ.erase i, σ i_1 = τ i_1
    intro h; apply ne
    --> h : ∀ i_1 ∈ univ.erase i, σ i_1 = τ i_1  ⊢ τ = σ
    simpa [← Equiv.Perm.one_def] using perm2 (σ := σ) (τ := τ) (i := i) (j := i) fun k u _ => h k (by simpa)
  have two (i j) : HI volume (fun x => SL lab φ x^2 / ‖x i-x j‖) (∑ σ ∈ P, (W (σ i) (σ i) (σ j) (σ j) - if lab i = lab j then W (σ i) (σ j) (σ j) (σ i) else 0)) := by
    by_cases ij : j = i
    --> ij : j = i
    · subst ij; /-> ⊢ HI volume (fun x => SL lab φ x ^ 2 / ‖x j - x j‖) (∑ σ ∈ P, (W (σ j) (σ j) (σ j) (σ j) - if lab j = lab j then W (σ j) (σ j) (σ j) (σ j) else 0)) -/ constructor <;> simp
    --> ij : ¬j = i
    refine (HI.sum P fun σ a => HI.sum P fun τ b => (HI2 (H a b) ij (hW (σ i) (τ i) (σ j) (τ j))).mul (sg σ*sg τ)).cg (fun x => ?_) (sum_congr rfl fun σ a => ?_)
    --> x : Fin 22 → Space
    --> ⊢ ∑ i_1 ∈ P, ∑ i_2 ∈ P, sg i_1 * sg i_2 * (φ (i_1 i) (x i, x j).1 * φ (i_2 i) (x i, x j).1 * (φ (i_1 j) (x i, x j).2 * φ (i_2 j) (x i, x j).2 / ‖(x i, x j).1 - (x i, x j).2‖) * ∏ k ∈ (univ.erase i).erase j, φ (i_1 k) (x k) * φ (i_2 k) (x k)) = SL lab φ x ^ 2 / ‖x i - x j‖
    · simp only [sq', sum_div]; refine sum_congr rfl fun σ _ => sum_congr rfl fun τ _ => ?_
      --> σ : Equiv.Perm (Fin 22);  x✝¹ : σ ∈ P;  τ : Equiv.Perm (Fin 22);  x✝ : τ ∈ P
      --> ⊢ sg σ * sg τ * (φ (σ i) (x i) * φ (τ i) (x i) * (φ (σ j) (x j) * φ (τ j) (x j) / ‖x i - x j‖) * ∏ k ∈ (univ.erase i).erase j, φ (σ k) (x k) * φ (τ k) (x k)) = (sg σ * sg τ * ∏ k, φ (σ k) (x k) * φ (τ k) (x k)) / ‖x i - x j‖
      rw [← mul_prod_erase univ _ (mem_univ i), ← mul_prod_erase (univ.erase i) _ (mem_erase.2 ⟨ij, mem_univ j⟩)]; /-> ⊢ … = sg σ * sg τ * (φ (σ i) (x i) * φ (τ i) (x i) * (φ (σ j) (x j) * φ (τ j) (x j) * ∏ x_1 ∈ (univ.erase i).erase j, φ (σ x_1) (x x_1) * φ (τ x_1) (x x_1))) / ‖x i - x j‖ -/ ring
    --> σ : Equiv.Perm (Fin 22);  a : σ ∈ P
    --> ⊢ ∑ i_1 ∈ P, sg σ * sg i_1 * (W (σ i) (i_1 i) (σ j) (i_1 j) * ∏ k ∈ (univ.erase i).erase j, if σ k = i_1 k then 1 else 0) = W (σ i) (σ i) (σ j) (σ j) - …
    have ne : σ ≠ σ * Equiv.swap i j := by simpa using Ne.symm ij
    have e : σ * Equiv.swap i j ∈ P ↔ lab i = lab j := ⟨fun h => by simpa [mPG.1 a] using mPG.1 h j, sPG a⟩
    trans ∑ τ ∈ P, ((if τ = σ then W (σ i) (σ i) (σ j) (σ j) else 0) - if τ = σ * Equiv.swap i j then W (σ i) (σ j) (σ j) (σ i) else 0)
    swap; /-> ⊢ ∑ τ ∈ P, ((if τ = σ then W (σ i) (σ i) (σ j) (σ j) else 0) - if τ = σ * Equiv.swap i j then W (σ i) (σ j) (σ j) (σ i) else 0) = … -/ simp only [sum_sub_distrib, sum_ite_eq', e, a, if_true]
    --> ⊢ … = ∑ τ ∈ P, ((if τ = σ then W (σ i) (σ i) (σ j) (σ j) else 0) - if τ = σ * Equiv.swap i j then W (σ i) (σ j) (σ j) (σ i) else 0)
    refine sum_congr rfl fun τ _ => ?_
    --> τ : Equiv.Perm (Fin 22);  x✝ : τ ∈ P
    --> ⊢ sg σ * sg τ * (W (σ i) (τ i) (σ j) (τ j) * ∏ k ∈ (univ.erase i).erase j, if σ k = τ k then 1 else 0) = … - …
    by_cases u : τ = σ
    --> u : τ = σ
    · rw [u, if_neg ne, sg2]; /-> ⊢ 1 * (W (σ i) (σ i) (σ j) (σ j) * ∏ k ∈ (univ.erase i).erase j, if σ k = σ k then 1 else 0) = (if σ = σ then W (σ i) (σ i) (σ j) (σ j) else 0) - 0 -/ simp
    --> u : ¬τ = σ
    rw [if_neg u, prod_boole]
    --> ⊢ sg σ * sg τ * (W (σ i) (τ i) (σ j) (τ j) * if ∀ i_1 ∈ (univ.erase i).erase j, σ i_1 = τ i_1 then 1 else 0) = 0 - …
    by_cases w : τ = σ * Equiv.swap i j
    --> w : τ = σ * Equiv.swap i j
    · rw [if_pos w, w, sgs _ (Ne.symm ij), if_pos]; /-> ⊢ sg σ * -sg σ * (W (σ i) ((σ * Equiv.swap i j) i) (σ j) ((σ * Equiv.swap i j) j) * 1) = 0 - W (σ i) (σ j) (σ j) (σ i) -/ simp [sg2]
      --> ⊢ ∀ i_1 ∈ (univ.erase i).erase j, σ i_1 = (σ * Equiv.swap i j) i_1
      intro k hk; simp at hk; /-> k : Fin 22;  hk : ¬k = j ∧ ¬k = i  ⊢ σ k = (σ * Equiv.swap i j) k -/ simp [Equiv.swap_apply_of_ne_of_ne hk.2 hk.1]
    --> w : ¬τ = σ * Equiv.swap i j
    · rw [if_neg w, if_neg]; /-> ⊢ sg σ * sg τ * (W (σ i) (τ i) (σ j) (τ j) * 0) = 0 - 0 -/ simp
      --> ⊢ ¬∀ i_1 ∈ (univ.erase i).erase j, σ i_1 = τ i_1
      exact fun h => (perm2 fun k a b => h k (by simp [a, b] : k ∈ (univ.erase i).erase j)).elim u w
  have sc : ContDiff ℝ (⊤ : ℕ∞) (SL lab φ) := ContDiff.sum fun σ _ => contDiff_const.mul (contDiff_prod fun i _ => (cd _).comp (contDiff_apply ℝ _ i))
  have d x i v : fderiv ℝ (SL lab φ) x (Pi.single i v) = ∑ σ ∈ P, sg σ * (fderiv ℝ (φ (σ i)) (x i) v * ∏ k ∈ univ.erase i, φ (σ k) (x k)) := by
    refine (fd_line sc _ _).unique ((HasDerivAt.fun_sum fun (σ : Equiv.Perm _) _ => ((fd_line (cd (σ i)) (x i) v).mul_const _).const_mul _).congr_of_eventuallyEq (.of_forall fun t => sum_congr rfl fun σ _ => ?_))
    --> t : ℝ;  σ : Equiv.Perm (Fin 22);  x✝ : σ ∈ P
    --> ⊢ sg σ * ∏ i_1, φ (σ i_1) ((x + t • Pi.single i v) i_1) = sg σ * (φ (σ i) (x i + t • v) * ∏ k ∈ univ.erase i, φ (σ k) (x k))
    rw [← mul_prod_erase univ _ (mem_univ i)]; congr 2; /-> ⊢ φ (σ i) ((x + t • Pi.single i v) i) = φ (σ i) (x i + t • v) -/ simp
    --> ⊢ ∏ x_1 ∈ univ.erase i, φ (σ x_1) ((x + t • Pi.single i v) x_1) = ∏ k ∈ univ.erase i, φ (σ k) (x k)
    exact prod_congr rfl fun k h => by simp [ne_of_mem_erase h]
  have t := (one hT (fun i => 1/(2*m i)) fun i j h => by rw [(hl i j h).1]).cg (g := kinetic m (SL lab φ)) (fun x => sum_congr rfl fun i _ => by
    --> x : Fin 22 → Space;  i : Fin 22;  x✝ : i ∈ univ
    --> ⊢ 1 / (2 * m i) * ∑ σ ∈ P, ∑ τ ∈ P, sg σ * sg τ * ((∑ k, (fderiv ℝ (φ (σ i)) (x i)) (ee k) * (fderiv ℝ (φ (τ i)) (x i)) (ee k)) * ∏ k ∈ univ.erase i, φ (σ k) (x k) * φ (τ k) (x k)) = ∑ k, (fderiv ℝ (SL lab φ) x) (Pi.single i (EuclideanSpace.single k 1)) ^ 2 / (2 * m i)
    rw [← sum_div, one_div_mul_eq_div]; congr 1
    --> ⊢ … = ∑ i_1, (fderiv ℝ (SL lab φ) x) (Pi.single i (EuclideanSpace.single i_1 1)) ^ 2
    simp only [d, sq, sum_mul_sum, Fin.sum_univ_three, ← sum_add_distrib, prod_mul_distrib]
    exact sum_congr rfl fun σ _ => sum_congr rfl fun τ _ => by ring) rfl
  --> t : HI volume (kinetic m (SL lab φ)) (↑(#P) * ∑ i, 1 / (2 * m i) * T i i)
  have v := (one hV q fun i j h => (hl i j h).2).cg (g := fun x => ∑ i, q i * (SL lab φ x^2 * (nu.map fun n => n.1/‖x i-n.2‖).sum)) (fun x => sum_congr rfl fun i _ => by
    --> x : Fin 22 → Space;  i : Fin 22;  x✝ : i ∈ univ
    --> ⊢ q i * ∑ σ ∈ P, ∑ τ ∈ P, sg σ * sg τ * (φ (σ i) (x i) * φ (τ i) (x i) * (List.map (fun n => n.1 / ‖x i - n.2‖) nu).sum * ∏ k ∈ univ.erase i, φ (σ k) (x k) * φ (τ k) (x k)) = q i * (SL lab φ x ^ 2 * (List.map (fun n => n.1 / ‖x i - n.2‖) nu).sum)
    congr 1; simp only [sq', sum_mul]; refine sum_congr rfl fun σ _ => sum_congr rfl fun τ _ => ?_
    --> σ : Equiv.Perm (Fin 22);  x✝¹ : σ ∈ P;  τ : Equiv.Perm (Fin 22);  x✝ : τ ∈ P
    --> ⊢ … = (sg σ * sg τ * ∏ k, φ (σ k) (x k) * φ (τ k) (x k)) * …
    rw [← mul_prod_erase univ _ (mem_univ i)]; ring) rfl
  --> v : HI volume (fun x => ∑ i, q i * (SL lab φ x ^ 2 * (List.map (fun n => n.1 / ‖x i - n.2‖) nu).sum)) (↑(#P) * ∑ i, q i * V i i)
  have w := (HI.sum univ fun i _ => HI.sum univ fun j _ => (two i j).mul (q i*q j)).cg (b := P.card * ∑ i, ∑ j, q i*q j*(W i i j j - if lab i = lab j then W i j j i else 0))
    (fun x => symsum _ fun i j => by rw [norm_sub_rev]; ring) (by
    --> ⊢ ∑ i, ∑ i_1, q i * q i_1 * ∑ σ ∈ P, (W (σ i) (σ i) (σ i_1) (σ i_1) - if lab i = lab i_1 then W (σ i) (σ i_1) (σ i_1) (σ i) else 0) = ↑(#P) * ∑ i, …
    rw [← nsmul_eq_mul, ← sum_const]; simp only [mul_sum P, sum_comm (s := univ) (t := P)]
    --> ⊢ ∑ y ∈ P, ∑ x, ∑ x_1, q x * q x_1 * (W (y x) (y x) (y x_1) (y x_1) - if lab x = lab x_1 then W (y x) (y x_1) (y x_1) (y x) else 0) = ∑ _x ∈ P, …
    refine sum_congr rfl fun σ a => Fintype.sum_equiv σ _ _ fun i => Fintype.sum_equiv σ _ _ fun j => ?_
    --> σ : Equiv.Perm (Fin 22);  a : σ ∈ P;  i j : Fin 22
    --> ⊢ q i * q j * (W (σ i) (σ i) (σ j) (σ j) - if lab i = lab j then W (σ i) (σ j) (σ j) (σ i) else 0) = q (σ i) * q (σ j) * (W (σ i) (σ i) (σ j) (σ j) - if lab (σ i) = lab (σ j) then W (σ i) (σ j) (σ j) (σ i) else 0)
    simp only [mPG.1 a, (hl _ _ (mPG.1 a _)).2])
  --> w : HI volume (fun x => 2 * ∑ i, ∑ j < i, q i * q j * (SL lab φ x ^ 2 / ‖x i - x j‖) + ∑ i, q i * q i * (SL lab φ x ^ 2 / ‖x i - x i‖)) (↑(#P) * ∑ i, ∑ j, q i * q j * (W i i j j - if lab i = lab j then W i j j i else 0))
  have := varia m q lab nu hm hb sc (fun i j ij e x => by
    --> i j : Fin 22;  ij : i ≠ j;  e : lab i = lab j;  x : Fin 22 → Space
    --> ⊢ SL lab φ (x ∘ ⇑(Equiv.swap i j)) = if lab i ∈ [] then SL lab φ x else -SL lab φ x
    simp only [List.not_mem_nil, if_false, SL, ← sum_neg_distrib]
    --> ⊢ ∑ σ ∈ PG lab, sg σ * ∏ i_1, φ (σ i_1) ((x ∘ ⇑(Equiv.swap i j)) i_1) = ∑ x_1 ∈ PG lab, -(sg x_1 * ∏ i, φ (x_1 i) (x i))
    refine sum_nbij' (· * Equiv.swap i j) (· * Equiv.swap i j) (fun _ h => sPG h e) (fun _ h => sPG h e) (by simp) (by simp) fun σ _ => ?_
    --> σ : Equiv.Perm (Fin 22);  x✝ : σ ∈ PG lab
    --> ⊢ … = -(sg (σ * Equiv.swap i j) * ∏ i_1, φ ((σ * Equiv.swap i j) i_1) (x i_1))
    rw [sgs _ ij, neg_mul, neg_neg]; congr 1
    --> ⊢ ∏ i_1, φ (σ i_1) ((x ∘ ⇑(Equiv.swap i j)) i_1) = ∏ i_1, φ ((σ * Equiv.swap i j) i_1) (x i_1)
    exact Fintype.prod_equiv (Equiv.swap i j) _ _ (by simp)) n t (((v.add (w.mul (1/2))).add (n.mul (nuclearRepulsion nu))).cg (fun x => by
      --> x : Fin 22 → Space
      --> ⊢ ∑ i, q i * (SL lab φ x ^ 2 * (List.map (fun n => n.1 / ‖x i - n.2‖) nu).sum) + 1 / 2 * (2 * ∑ i, ∑ j < i, q i * q j * (SL lab φ x ^ 2 / ‖x i - x j‖) + ∑ i, q i * q i * (SL lab φ x ^ 2 / ‖x i - x i‖)) + nuclearRepulsion nu * SL lab φ x ^ 2 = (moving 22 m q lab [] nu).potential x * SL lab φ x ^ 2
      simp only [moving, sub_self, norm_zero, div_zero, mul_zero, sum_const_zero, add_zero, mul_div_assoc, List.sum_map_mul_left, sum_add_distrib, add_mul, sum_mul]
      --> ⊢ … + 1 / 2 * (2 * …) + … = ∑ x_1, ∑ i < x_1, q x_1 * (q i / ‖x x_1 - x i‖) * SL lab φ x ^ 2 + ∑ i, q i * (List.map (fun b => b.1 / ‖x i - b.2‖) nu).sum * SL lab φ x ^ 2 + nuclearRepulsion nu * SL lab φ x ^ 2
      rw [← mul_assoc (1/2), one_div_mul_cancel two_ne_zero, one_mul]; congr 1; rw [add_comm]; congr 1
      --> ⊢ ∑ i, ∑ j < i, q i * q j * (SL lab φ x ^ 2 / ‖x i - x j‖) = ∑ x_1, ∑ i < x_1, q x_1 * (q i / ‖x x_1 - x i‖) * SL lab φ x ^ 2
      · exact sum_congr rfl fun _ _ => sum_congr rfl fun _ _ => by ring
      --> ⊢ ∑ i, q i * (SL lab φ x ^ 2 * (List.map (fun n => n.1 / ‖x i - n.2‖) nu).sum) = ∑ i, q i * (List.map (fun b => b.1 / ‖x i - b.2‖) nu).sum * SL lab φ x ^ 2
      · exact sum_congr rfl fun _ _ => by ring) rfl)
  --> this : b * ↑(#P) ≤ ↑(#P) * ∑ i, 1 / (2 * m i) * T i i + (↑(#P) * ∑ i, q i * V i i + 1 / 2 * (↑(#P) * ∑ i, ∑ j, q i * q j * (W i i j j - if lab i = lab j then W i j j i else 0)) + nuclearRepulsion nu * ↑(#P))
  have p : (0:ℝ) < P.card := by exact_mod_cast card_pos.2 ⟨1, mPG.2 fun _ => rfl⟩
  apply le_of_mul_le_mul_right _ p; /-> ⊢ b * ↑(#P) ≤ (… + nuclearRepulsion nu) * ↑(#P) -/ linarith
end Slater

end SU
section SF
section Four
open FourierTransform
open scoped ENNReal
lemma ftC {f : Space → ℂ} (h : Integrable f) : Continuous (𝓕 f) :=
  VectorFourier.fourierIntegral_continuous continuous_fourierChar continuous_inner h
lemma ftM {f g : Space → ℂ} (hf : Integrable f) (hg : Integrable g) : ∫ x, 𝓕 f x * g x = ∫ x, f x * 𝓕 g x := by
  have := VectorFourier.integral_fourierIntegral_smul_eq_flip (L := innerₗ Space) continuous_fourierChar continuous_inner hf hg
  rw [flip_innerₗ] at this; exact this
lemma ftL {f : Space → ℂ} (h : Integrable f) (m : MemLp f 2) : (𝓕 (m.toLp f) : Lp ℂ 2 (volume : Measure Space)) =ᵐ[volume] 𝓕 f := …  -- left out, as it's proved elsewhere
lemma L2n (F : Lp ℂ 2 (volume : Measure Space)) {f : Space → ℂ} (e : F =ᵐ[volume] f) : HI volume (fun x => ‖f x‖^2) (‖F‖^2) := by
  have m := (Lp.memLp F).ae_eq e
  --> m : MemLp f 2 volume
  refine ⟨(memLp_two_iff_integrable_sq_norm m.1).1 m, ?_⟩
  --> ⊢ ∫ (x : Space), ‖f x‖ ^ 2 = ‖F‖ ^ 2
  rw [← inner_self_eq_norm_sq (𝕜 := ℂ), L2.inner_def, ← integral_re (L2.integrable_inner _ _)]
  --> ⊢ ∫ (x : Space), ‖f x‖ ^ 2 = ∫ (x : Space), RCLike.re (inner ℂ (↑↑F x) (↑↑F x))
  exact integral_congr_ae (e.mono fun x e => by simp only [inner_self_eq_norm_sq, e])
lemma planch {f : Space → ℂ} (h : Integrable f) (m : MemLp f 2) : HI volume (fun x => ‖𝓕 f x‖^2) (∫ x, ‖f x‖^2) := by
  rw [(L2n _ m.coeFn_toLp).e, ← Lp.norm_fourier_eq]; exact L2n _ (ftL h m)
lemma ftL2 {f : Space → ℂ} (h : Integrable f) (m : MemLp f 2) : MemLp (𝓕 f) 2 :=
  (memLp_two_iff_integrable_sq_norm (ftC h).aestronglyMeasurable).2 (planch h m).i
structure Cc {X : Type} [TopologicalSpace X] (f : X → ℝ) : Prop where
  c : Continuous f
  s : HasCompactSupport f
def FT (q : Space → ℝ) : Space → ℂ := 𝓕 fun x => (q x : ℂ)
def Low (l q : Space → ℝ) (x : Space) : ℝ := (𝓕 (fun k => (l k : ℂ) * starRingEnd ℂ (FT q k)) x).re
def wave (q : Space → ℝ) (x k : Space) : ℝ := ((𝐞 (-inner ℝ k x) : ℂ) * starRingEnd ℂ (FT q k)).re
variable {q l : Space → ℝ}
lemma Cc.ci (h : Cc q) : Integrable fun x => (q x : ℂ) := (h.c.integrable_of_hasCompactSupport h.s).ofReal
lemma Cc.l2 (h : Cc q) : MemLp q 2 := h.c.memLp_of_hasCompactSupport h.s
lemma FTb (q : Space → ℝ) (k) : ‖FT q k‖ ≤ ∫ x, ‖(q x : ℂ)‖ := VectorFourier.norm_fourierIntegral_le_integral_norm _ _ _ _ _
lemma FTc (h : Cc q) : Continuous (FT q) := ftC h.ci
lemma lowI (h : Cc q) (i : Integrable l) : Integrable fun k => (l k : ℂ) * starRingEnd ℂ (FT q k) :=
  i.ofReal.mul_bdd (FTc h).star.aestronglyMeasurable (.of_forall fun k => by rw [Complex.norm_conj]; /-> ⊢ ‖FT q k‖ ≤ ?m.40 -/ exact FTb q k)
lemma HIre {f : Space → ℂ} (h : Integrable f) : HI volume (fun x => (f x).re) (∫ x, f x).re := ⟨h.re, integral_re h⟩
lemma low_wave (h : Cc q) (i : Integrable l) (x) : HI volume (fun k => l k * wave q x k) (Low l q x) := by
  refine (HIre ((fourierIntegral_convergent_iff x).2 (lowI h i))).cg (fun k => ?_) rfl
  --> k : Space  ⊢ (𝐞 (-inner ℝ k x) • (↑(l k) * (starRingEnd ℂ) (FT q k))).re = l k * wave q x k
  rw [wave, ← Complex.re_ofReal_mul, Circle.smul_def, smul_eq_mul]; congr 1; /-> ⊢ ↑(𝐞 (-inner ℝ k x)) * (↑(l k) * (starRingEnd ℂ) (FT q k)) = ↑(l k) * (↑(𝐞 (-inner ℝ k x)) * (starRingEnd ℂ) (FT q k)) -/ ring
lemma ftq (h : Cc q) {g : Space → ℂ} (i : Integrable g) : HI volume (fun x => (𝓕 g x).re * q x) (∫ k, (g k * FT q k).re) := by
  refine (HIre (f := fun x => 𝓕 g x * q x) (h.ci.bdd_mul (ftC i).aestronglyMeasurable
    (.of_forall fun _ => VectorFourier.norm_fourierIntegral_le_integral_norm _ _ _ _ _))).cg (by simp) ?_
  --> ⊢ (∫ (x : Space), 𝓕 g x * ↑(q x)).re = ∫ (k : Space), (g k * FT q k).re
  rw [ftM i h.ci]; /-> ⊢ (∫ (x : Space), g x * 𝓕 (fun x => ↑(q x)) x).re = ∫ (k : Space), (g k * FT q k).re -/ exact (HIre (i.mul_bdd (FTc h).aestronglyMeasurable (.of_forall (FTb q)))).e.symm
lemma low_ker (i : Integrable l) (m : MemLp l 2) (x : Space) : ∃ f : Space → ℝ, MemLp f 2 ∧ ∫ y, f y^2 ≤ ∫ k, l k^2 ∧
    ∀ q, Cc q → Low l q x = ∫ y, f y * q y := by
  let g k : ℂ := l k * starRingEnd ℂ (𝐞 (-inner ℝ k x))
  have n k : ‖g k‖ = ‖l k‖ := by simp only [g, norm_mul, Complex.norm_conj, Circle.norm_coe]; /-> ⊢ ‖↑(l k)‖ * 1 = ‖l k‖ -/ simp
  have := continuous_fourierChar
  --> this : Continuous ⇑𝐞
  have a : AEStronglyMeasurable g volume := i.ofReal.1.mul (Continuous.aestronglyMeasurable (by fun_prop))
  have gi : Integrable g := i.mono a (.of_forall fun k => (n k).le)
  have gm : MemLp g 2 := m.mono a (.of_forall fun k => (n k).le)
  have fm : MemLp (fun y => (𝓕 g y).re) 2 := (ftL2 gi gm).re
  refine ⟨_, fm, (HI.of fm.integrable_sq).le ((planch gi gm).cg (fun _ => rfl) (by simp [n])) (.of_forall fun y => ?_), fun q h => ?_⟩
  --> y : Space  ⊢ (𝓕 g y).re ^ 2 ≤ ‖𝓕 g y‖ ^ 2
  · exact sq_le_sq.2 (by simpa using Complex.abs_re_le_norm _)
  --> q : Space → ℝ;  h : Cc q  ⊢ Low l q x = ∫ (y : Space), (𝓕 g y).re * q y
  · rw [(ftq h gi).e, ← (low_wave h i x).e]; congr 1; ext k
    --> k : Space  ⊢ l k * wave q x k = (g k * FT q k).re
    simp only [g, wave]; generalize (𝐞 (-inner ℝ k x) : ℂ) = z; simp; /-> z : ℂ  ⊢ l k * (z.re * (FT q k).re + z.im * (FT q k).im) = l k * z.re * (FT q k).re + l k * z.im * (FT q k).im -/ ring
lemma low_hi (h : Cc q) (i : Integrable l) (b : ∀ k, ‖l k‖ ≤ 1) :
    ∫⁻ x, .ofReal ((q x - Low l q x)^2) ≤ ∫⁻ k, .ofReal (‖FT q k‖^2 * (1-l k)^2) := by
  have p : HI volume (fun k => ‖FT q k‖^2) (∫ x, q x^2) := (planch h.ci h.l2.ofReal).cg (fun _ => rfl) (by simp)
  have gi := lowI h i
  --> gi : Integrable (fun k => ↑(l k) * (starRingEnd ℂ) (FT q k)) volume
  have gm : MemLp _ 2 _ := (ftL2 h.ci h.l2.ofReal).mono gi.1 (.of_forall fun k => by
    --> k : Space  ⊢ ‖↑(l k) * (starRingEnd ℂ) (FT q k)‖ ≤ ‖𝓕 (fun x => ↑(q x)) k‖
    rw [norm_mul, Complex.norm_conj, Complex.norm_real]; /-> ⊢ ‖l k‖ * ‖FT q k‖ ≤ ‖𝓕 (fun x => ↑(q x)) k‖ -/ exact mul_le_of_le_one_left (norm_nonneg _) (b k))
  --> gm : MemLp (fun k => ↑(l k) * (starRingEnd ℂ) (FT q k)) 2 volume
  have u := ((HI.of h.l2.integrable_sq).sub ((ftq h gi).mul 2)).add (planch gi gm)
  --> u : HI volume (fun x => q x ^ 2 - 2 * ((𝓕 (fun k => ↑(l k) * (starRingEnd ℂ) (FT q k)) x).re * q x) + ‖𝓕 (fun k => ↑(l k) * (starRingEnd ℂ) (FT q k)) x‖ ^ 2) (((∫ (x : Space), q x ^ 2) - 2 * ∫ (k : Space), (↑(l k) * (starRingEnd ℂ) (FT q k) * FT q k).re) + ∫ (x : Space), ‖↑(l x) * (starRingEnd ℂ) (FT q x)‖ ^ 2)
  have v := ((p.sub ((HI.of (HIre (gi.mul_bdd (FTc h).aestronglyMeasurable (.of_forall (FTb q)))).i).mul 2)).add
    (HI.of ((memLp_two_iff_integrable_sq_norm gm.1).1 gm))).cg (g := fun k => ‖FT q k‖^2 * (1-l k)^2) (fun k => by
      --> k : Space
      --> ⊢ ‖FT q k‖ ^ 2 - 2 * (↑(l k) * (starRingEnd ℂ) (FT q k) * FT q k).re + ‖↑(l k) * (starRingEnd ℂ) (FT q k)‖ ^ 2 = ‖FT q k‖ ^ 2 * (1 - l k) ^ 2
      simp only [Complex.sq_norm, Complex.normSq_apply]; simp; ring) rfl
  --> v : HI volume (fun k => ‖FT q k‖ ^ 2 * (1 - l k) ^ 2) (((∫ (x : Space), q x ^ 2) - 2 * ∫ (x : Space), (↑(l x) * (starRingEnd ℂ) (FT q x) * FT q x).re) + ∫ (x : Space), ‖↑(l x) * (starRingEnd ℂ) (FT q x)‖ ^ 2)
  have k (a : ℝ) (z : ℂ) : (a-z.re)^2 ≤ a^2-2*(z.re*a)+‖z‖^2 := by rw [Complex.sq_norm, Complex.normSq_apply]; /-> ⊢ (a - z.re) ^ 2 ≤ a ^ 2 - 2 * (z.re * a) + (z.re * z.re + z.im * z.im) -/ nlinarith [sq_nonneg z.im]
  rw [← ofReal_integral_eq_lintegral_ofReal v.i (.of_forall fun _ => by positivity), v.e, ← u.e,
    ofReal_integral_eq_lintegral_ofReal u.i (.of_forall fun _ => (sq_nonneg _).trans (k _ _))]
  --> ⊢ … ≤ ∫⁻ (x : Space), ENNReal.ofReal (q x ^ 2 - 2 * ((𝓕 (fun k => ↑(l k) * (starRingEnd ℂ) (FT q k)) x).re * q x) + ‖𝓕 (fun k => ↑(l k) * (starRingEnd ℂ) (FT q k)) x‖ ^ 2)
  exact lintegral_mono fun x => ENNReal.ofReal_le_ofReal (k _ _)
def lE (E : ℝ) (k : Space) : ℝ := 1 - exp (-(‖k‖^4)⁻¹*E^2)
def lh (t : ℝ) : ℝ := 1 - 1/√(1+(t^4)⁻¹)
lemma lE0 (E k) : 0 ≤ lE E k := by simp [lE]; /-> ⊢ 0 ≤ (‖k‖ ^ 4)⁻¹ * E ^ 2 -/ positivity
lemma lE1 (E k) : lE E k ≤ 1 := by simp [lE]; /-> ⊢ 0 ≤ rexp (-((‖k‖ ^ 4)⁻¹ * E ^ 2)) -/ positivity
lemma lEi (E : ℝ) : Integrable (lE E) := by
  refine ((integrable_one_add_norm (E := Space) (μ := volume) (r := 4) (by simp; norm_num)).const_mul (8+8*E^2)).mono'
    (Measurable.aestronglyMeasurable (by unfold lE; fun_prop)) ((aene 0).mono fun k h => ?_)
  --> k : Space;  h : 0 < ‖k - 0‖  ⊢ ‖lE E k‖ ≤ (8 + 8 * E ^ 2) * (1 + ‖k‖) ^ (-4)
  rw [sub_zero] at h
  --> h : 0 < ‖k‖
  rw [norm_of_nonneg (lE0 _ _), rpow_neg (by positivity), rpow_ofNat, le_mul_inv_iff₀ (by positivity)]
  --> ⊢ lE E k * (1 + ‖k‖) ^ 4 ≤ 8 + 8 * E ^ 2
  have a : lE E k ≤ (‖k‖^4)⁻¹*E^2 := by unfold lE; /-> ⊢ 1 - rexp (-(‖k‖ ^ 4)⁻¹ * E ^ 2) ≤ (‖k‖ ^ 4)⁻¹ * E ^ 2 -/ linarith [add_one_le_exp (-(‖k‖^4)⁻¹*E^2)]
  rw [le_inv_mul_iff₀ (by positivity)] at a
  --> a : ‖k‖ ^ 4 * lE E k ≤ E ^ 2
  have := mul_le_mul_of_nonneg_left (add_pow_le zero_le_one h.le 4) (lE0 E k)
  --> this : lE E k * (1 + ‖k‖) ^ 4 ≤ lE E k * (2 ^ (4 - 1) * (1 ^ 4 + ‖k‖ ^ 4))
  norm_num at this; /-> this : lE E k * (1 + ‖k‖) ^ 4 ≤ lE E k * (8 * (1 + ‖k‖ ^ 4)) -/ linarith [lE1 E k]
lemma lh0 (t) : 0 ≤ lh t := by
  rw [lh, sub_nonneg, div_le_one (by positivity), one_le_sqrt]; simp; /-> ⊢ 0 ≤ t ^ 4 -/ positivity
lemma lh1 (t) : lh t ≤ 1 := by simp [lh]
lemma lh2 (t) : lh t ≤ (t^4)⁻¹ := by
  have a : 0 ≤ (t^4)⁻¹ := by positivity
  unfold lh; generalize (t^4)⁻¹ = u at *
  --> u : ℝ;  a : 0 ≤ u  ⊢ 1 - 1 / √(1 + u) ≤ u
  have b : 1 ≤ √(1+u) := one_le_sqrt.2 (by linarith)
  rw [sub_le_comm, le_div_iff₀ (by positivity)]; /-> ⊢ (1 - u) * √(1 + u) ≤ 1 -/ nlinarith [sq_sqrt (show 0 ≤ 1+u by positivity)]
lemma lhi : Integrable fun k : Space => lh ‖k‖ := by
  refine ((integrable_one_add_norm (E := Space) (μ := volume) (r := 4) (by simp; norm_num)).const_mul 16).mono'
    (Measurable.aestronglyMeasurable (by unfold lh; fun_prop)) ((aene 0).mono fun k h => ?_)
  --> k : Space;  h : 0 < ‖k - 0‖  ⊢ ‖lh ‖k‖‖ ≤ 16 * (1 + ‖k‖) ^ (-4)
  rw [sub_zero] at h
  --> h : 0 < ‖k‖
  rw [norm_of_nonneg (lh0 _), rpow_neg (by positivity), rpow_ofNat, le_mul_inv_iff₀ (by positivity)]
  --> ⊢ lh ‖k‖ * (1 + ‖k‖) ^ 4 ≤ 16
  have a := lh2 ‖k‖
  --> a : lh ‖k‖ ≤ (‖k‖ ^ 4)⁻¹
  rw [← one_div, le_div_iff₀ (by positivity)] at a
  --> a : lh ‖k‖ * ‖k‖ ^ 4 ≤ 1
  have := mul_le_mul_of_nonneg_left (add_pow_le zero_le_one h.le 4) (lh0 ‖k‖)
  --> this : lh ‖k‖ * (1 + ‖k‖) ^ 4 ≤ lh ‖k‖ * (2 ^ (4 - 1) * (1 ^ 4 + ‖k‖ ^ 4))
  norm_num at this; /-> this : lh ‖k‖ * (1 + ‖k‖) ^ 4 ≤ lh ‖k‖ * (8 * (1 + ‖k‖ ^ 4)) -/ linarith [lh1 ‖k‖]
def lK (κ : ℝ) (k : Space) : ℝ := lh ‖κ⁻¹ • k‖
def II : ℝ := ∫ k : Space, lh ‖k‖^2
lemma lKi {κ : ℝ} (h : 0 < κ) : Integrable (lK κ) := lhi.comp_smul (inv_ne_zero h.ne')
lemma lK_ker {κ : ℝ} (h : 0 < κ) (x : Space) : ∃ f : Space → ℝ, MemLp f 2 ∧ ∫ y, f y^2 ≤ κ^3*II ∧
    ∀ q, Cc q → Low (lK κ) q x = ∫ y, f y * q y := by
  have e : ∫ k, lK κ k^2 = κ^3*II := by
    simpa only [finrank_euclideanSpace_fin, lK, II, smul_eq_mul] using Measure.integral_comp_inv_smul_of_nonneg volume (fun k : Space => lh ‖k‖^2) h.le
  rw [← e]; refine low_ker (lKi h) ((memLp_two_iff_integrable_sq (lKi h).1).2 ?_) x
  --> ⊢ Integrable (fun x => lK κ x ^ 2) volume
  simp only [sq]; /-> ⊢ Integrable (fun x => lK κ x * lK κ x) volume -/ exact (lKi h).mul_bdd (lKi h).1 (.of_forall fun k => (norm_of_nonneg (lh0 _)).trans_le (lh1 _))
lemma hg {a : ℝ} (h : 0 < a) : HI vp (fun E => exp (-a*E^2)) (√π/√a/2) :=
  ⟨(integrable_exp_neg_mul_sq h).integrableOn, by rw [integral_gaussian_Ioi, sqrt_div pi_pos.le]⟩
lemma sq4 (a : ℝ) : √((a^4)⁻¹) = (a^2)⁻¹ := by rw [sqrt_inv, show a^4 = (a^2)^2 by ring, sqrt_sq (sq_nonneg a)]
lemma hg2 {a : ℝ} (h : 0 < a) : HI vp (fun E => exp (-(a^4)⁻¹*E^2)^2) (√π/√2/2*a^2) :=
  (hg (a := 2*(a^4)⁻¹) (by positivity)).cg (fun E => by rw [sq (exp _), ← exp_add]; congr 1; ring) (by rw [sqrt_mul zero_le_two, sq4]; /-> ⊢ √π / (√2 * (a ^ 2)⁻¹) / 2 = √π / √2 / 2 * a ^ 2 -/ field_simp)
lemma low_avg (h : Cc q) {κ : ℝ} (p : 0 < κ) (x) : HI vp (fun E => exp (-(κ^4)⁻¹*E^2) * Low (lE E) q x) (√π*κ^2/2 * Low (lK κ) q x) := by
  have a : ∀ᵐ k : Space, HI vp (fun E => exp (-(κ^4)⁻¹*E^2) * lE E k) (√π*κ^2/2 * lK κ k) := (aene 0).mono fun k hk => by
    --> k : Space;  hk : 0 < ‖k - 0‖
    --> ⊢ HI vp (fun E => rexp (-(κ ^ 4)⁻¹ * E ^ 2) * lE E k) (√π * κ ^ 2 / 2 * lK κ k)
    rw [sub_zero] at hk
    --> hk : 0 < ‖k‖
    refine ((hg (a := (κ^4)⁻¹) (by positivity)).sub (hg (a := (κ^4)⁻¹*(1+(‖κ⁻¹•k‖^4)⁻¹)) (by positivity))).cg (fun E => ?_) ?_
    --> E : ℝ
    --> ⊢ rexp (-(κ ^ 4)⁻¹ * E ^ 2) - rexp (-((κ ^ 4)⁻¹ * (1 + (‖κ⁻¹ • k‖ ^ 4)⁻¹)) * E ^ 2) = rexp (-(κ ^ 4)⁻¹ * E ^ 2) * lE E k
    · rw [lE, mul_sub, mul_one, ← exp_add, norm_smul, norm_of_nonneg (inv_pos.2 p).le]; congr 2; field_simp; /-> ⊢ -((‖k‖ ^ 4 + κ ^ 4) * E ^ 2) = E ^ 2 * (-‖k‖ ^ 4 + -κ ^ 4) -/ ring
    --> ⊢ √π / √(κ ^ 4)⁻¹ / 2 - √π / √((κ ^ 4)⁻¹ * (1 + (‖κ⁻¹ • k‖ ^ 4)⁻¹)) / 2 = √π * κ ^ 2 / 2 * lK κ k
    · rw [sqrt_mul (by positivity), sq4, lK, lh]; simp only [div_eq_mul_inv, mul_inv, inv_inv]; /-> ⊢ √π * κ ^ 2 * 2⁻¹ - √π * (κ ^ 2 * (√(1 + (‖κ⁻¹ • k‖ ^ 4)⁻¹))⁻¹) * 2⁻¹ = √π * κ ^ 2 * 2⁻¹ * (1 - 1 * (√(1 + (‖κ⁻¹ • k‖ ^ 4)⁻¹))⁻¹) -/ ring
  have b := HI.fub (F := fun z : Space × ℝ => exp (-(κ^4)⁻¹*z.2^2) * lE z.2 z.1) (by unfold lE; /-> ⊢ Measurable fun z => rexp (-(κ ^ 4)⁻¹ * z.2 ^ 2) * (1 - rexp (-(‖z.1‖ ^ 4)⁻¹ * z.2 ^ 2)) -/ fun_prop)
    (fun _ => mul_nonneg (exp_pos _).le (lE0 _ _)) a (HI.of ((lKi p).const_mul _))
  --> b : HI (volume.prod vp) (fun z => rexp (-(κ ^ 4)⁻¹ * z.2 ^ 2) * lE z.2 z.1) (∫ (x : Space), √π * κ ^ 2 / 2 * lK κ x ∂volume)
  have := FTc h; have := continuous_fourierChar
  --> this✝ : Continuous (FT q);  this : Continuous ⇑𝐞
  have c := b.i.mul_bdd (g := fun z => wave q x z.1) (c := ∫ x, ‖(q x : ℂ)‖) (Continuous.aestronglyMeasurable (by unfold wave; /-> ⊢ Continuous fun z => (↑(𝐞 (-inner ℝ z.1 x)) * (starRingEnd ℂ) (FT q z.1)).re -/ fun_prop))
    (.of_forall fun z => (Complex.abs_re_le_norm _).trans (by rw [norm_mul, Circle.norm_coe, one_mul, Complex.norm_conj]; /-> z : Space × ℝ  ⊢ ‖FT q z.1‖ ≤ ∫ (x : Space), ‖↑(q x)‖ -/ exact FTb q _))
  --> c : Integrable (fun x_1 => rexp (-(κ ^ 4)⁻¹ * x_1.2 ^ 2) * lE x_1.2 x_1.1 * wave q x x_1.1) (volume.prod vp)
  refine (HI.of c).right.cg (fun E => ?_) ?_
  --> E : ℝ
  --> ⊢ ∫ (x_1 : Space), rexp (-(κ ^ 4)⁻¹ * (x_1, E).2 ^ 2) * lE (x_1, E).2 (x_1, E).1 * wave q x (x_1, E).1 ∂volume = …
  · simp only [mul_assoc, integral_const_mul, (low_wave h (lEi E) x).e]
  --> ⊢ ∫ (x_1 : Space × ℝ), rexp (-(κ ^ 4)⁻¹ * x_1.2 ^ 2) * lE x_1.2 x_1.1 * wave q x x_1.1 ∂volume.prod vp = √π * κ ^ 2 / 2 * Low (lK κ) q x
  · rw [integral_prod _ c, ← ((low_wave h (lKi p) x).mul _).e]
    --> ⊢ ∫ (x_1 : Space), ∫ (y : ℝ), rexp (-(κ ^ 4)⁻¹ * (x_1, y).2 ^ 2) * lE (x_1, y).2 (x_1, y).1 * wave q x (x_1, y).1 ∂vp ∂volume = ∫ (x_1 : Space), √π * κ ^ 2 / 2 * (lK κ x_1 * wave q x x_1)
    exact integral_congr_ae (a.mono fun k e => by simp only [integral_mul_const, e.e]; /-> k : Space;  e : HI vp (fun E => rexp (-(κ ^ 4)⁻¹ * E ^ 2) * lE E k) (√π * κ ^ 2 / 2 * lK κ k)  ⊢ √π * κ ^ 2 / 2 * lK κ k * wave q x k = √π * κ ^ 2 / 2 * (lK κ k * wave q x k) -/ ring)
def gr (q : Space → ℝ) (x : Space) : ℝ := ∑ k, fderiv ℝ q x (ee k)^2
lemma lipc {f : Space → ℝ} (h : ContDiff ℝ (⊤ : ℕ∞) f) (s : HasCompactSupport f) : ∃ C, LipschitzWith C f :=
  h.lipschitzWith_of_hasCompactSupport s (by simp)
lemma lip_d {C} (L : LipschitzWith C q) (s : HasCompactSupport q) (v : Space) (p) : MemLp (fun x => fderiv ℝ q x v) p :=
  (s.fderiv_apply ℝ v).memLp_of_bound (measurable_fderiv_apply_const ℝ q v).aestronglyMeasurable (C*‖v‖)
    (.of_forall fun x => (fderiv ℝ q x).le_of_opNorm_le (norm_fderiv_le_of_lipschitz ℝ L) v)
lemma ft_d {C} (L : LipschitzWith C q) (s : HasCompactSupport q) (v k : Space) :
    FT (fun x => fderiv ℝ q x v) k = (2*π*inner ℝ k v : ℝ) * Complex.I * FT q k := by
  let A : Space →L[ℝ] ℝ := (-2*π) • innerSL ℝ k
  have e (f : Space → ℝ) : FT f k = ∫ x, f x • circleMap 0 1 (A x) := by
    rw [FT, fourier_eq']; congr 1; ext x; /-> x : Space  ⊢ Complex.exp (↑(-2 * π * inner ℝ x k) * Complex.I) • ↑(f x) = f x • circleMap 0 1 (A x) -/ simp [circleMap, A, real_inner_comm, mul_comm]
  have i {f : Space → ℝ} (h : Integrable f volume) : Integrable (μ := volume) fun x => f x • circleMap 0 1 (A x) :=
    Integrable.smul_bdd (φ := f) (f := fun x => circleMap 0 1 (A x)) h 1 (Continuous.aestronglyMeasurable (by fun_prop)) (.of_forall fun _ => by simp)
  suffices ∀ R : ℂ →L[ℝ] ℝ, R (FT (fun x => fderiv ℝ q x v) k) = R ((2*π*inner ℝ k v : ℝ) * Complex.I * FT q k) from Complex.ext (this Complex.reCLM) (this Complex.imCLM)
  intro R
  --> R : ℂ →L[ℝ] ℝ
  rw [e, e, ← integral_const_mul, ← R.integral_comp_comm (i (memLp_one_iff_integrable.1 (lip_d L s v 1))),
    ← R.integral_comp_comm ((i (L.continuous.integrable_of_hasCompactSupport s)).const_mul _)]
  --> ⊢ ∫ (x : Space), R ((fderiv ℝ q x) v • circleMap 0 1 (A x)) = ∫ (x : Space), R (↑(2 * π * inner ℝ k v) * Complex.I * q x • circleMap 0 1 (A x))
  refine Eq.trans (integral_congr_ae ?_) ((LipschitzWith.integral_lineDeriv_mul_eq (μ := volume) (R.lipschitz.comp ((lipschitzWith_circleMap 0 1).comp A.lipschitz)) L s (-v)).symm.trans (integral_congr_ae (.of_forall fun x => ?_)))
  --> ⊢ (fun x => …) =ᵐ[volume] fun a => lineDeriv ℝ q a (- -v) * (⇑R ∘ circleMap 0 1 ∘ ⇑A) a
  · filter_upwards [L.ae_differentiableAt] with x h
    --> x : Space;  h : DifferentiableAt ℝ q x
    --> ⊢ R ((fderiv ℝ q x) v • circleMap 0 1 (A x)) = lineDeriv ℝ q x (- -v) * (⇑R ∘ circleMap 0 1 ∘ ⇑A) x
    simp only [map_smul, neg_neg, h.lineDeriv_eq_fderiv]; /-> ⊢ (fderiv ℝ q x) v • R (circleMap 0 1 (A x)) = (fderiv ℝ q x) v * (⇑R ∘ circleMap 0 1 ∘ ⇑A) x -/ rfl
  --> x : Space  ⊢ (fun x => lineDeriv ℝ (⇑R ∘ circleMap 0 1 ∘ ⇑A) x (-v) * q x) x = (fun x => …) x
  · have := R.hasFDerivAt.comp x ((hasDerivAt_circleMap 0 1 (A x)).hasFDerivAt.comp x A.hasFDerivAt)
    --> this : HasFDerivAt (⇑R ∘ circleMap 0 1 ∘ ⇑A) (R ∘SL ContinuousLinearMap.toSpanSingleton ℝ (circleMap 0 1 (A x) * Complex.I) ∘SL A) x
    simp only; rw [(this.hasLineDerivAt (-v)).lineDeriv, mul_comm, ContinuousLinearMap.comp_apply, ← smul_eq_mul, ← R.map_smul]
    --> ⊢ R (q x • (ContinuousLinearMap.toSpanSingleton ℝ (circleMap 0 1 (A x) * Complex.I) ∘SL A) (-v)) = …
    congr 1; simp [A]; /-> ⊢ ↑(q x) * (2 * ↑π * (↑(inner ℝ k v) * (circleMap 0 1 (-(2 * π * inner ℝ k x)) * Complex.I))) = 2 * ↑π * ↑(inner ℝ k v) * Complex.I * (↑(q x) * circleMap 0 1 (-(2 * π * inner ℝ k x))) -/ ring
lemma gr_i {C} (L : LipschitzWith C q) (s : HasCompactSupport q) : HI volume (gr q) (∑ k, ∫ x, fderiv ℝ q x (ee k)^2) :=
  HI.sum _ fun k _ => .of (lip_d L s _ 2).integrable_sq
lemma ft_T {C} (L : LipschitzWith C q) (s : HasCompactSupport q) : HI volume (fun k => 4*π^2*‖k‖^2*‖FT q k‖^2) (∫ x, gr q x) := by
  have (j : Fin 3) : HI volume (fun k => ‖FT (fun x => fderiv ℝ q x (ee j)) k‖^2) _ :=
    planch (memLp_one_iff_integrable.1 (lip_d L s _ 1)).ofReal (lip_d L s _ 2).ofReal
  --> this : ∀ (j : Fin 3), HI volume (fun k => ‖FT (fun x => (fderiv ℝ q x) (ee j)) k‖ ^ 2) (∫ (x : Space), ‖↑((fun x => (fderiv ℝ q x) (ee j)) x)‖ ^ 2)
  refine (HI.sum univ fun j _ => this j).cg (fun k => ?_) (by simp [(gr_i L s).e])
  --> k : Space  ⊢ ∑ i, ‖FT (fun x => (fderiv ℝ q x) (ee i)) k‖ ^ 2 = 4 * π ^ 2 * ‖k‖ ^ 2 * ‖FT q k‖ ^ 2
  simp [ft_d L s, nsq, mul_pow, Fin.sum_univ_three, EuclideanSpace.inner_single_right]; /-> ⊢ 2 ^ 2 * π ^ 2 * k.ofLp 0 ^ 2 * ‖FT q k‖ ^ 2 + 2 ^ 2 * π ^ 2 * k.ofLp 1 ^ 2 * ‖FT q k‖ ^ 2 + 2 ^ 2 * π ^ 2 * k.ofLp 2 ^ 2 * ‖FT q k‖ ^ 2 = 4 * π ^ 2 * (k.ofLp 0 ^ 2 + k.ofLp 1 ^ 2 + k.ofLp 2 ^ 2) * ‖FT q k‖ ^ 2 -/ ring
lemma HI.li {α : Type} [MeasurableSpace α] {μ : Measure α} {f : α → ℝ} {a} (h : HI μ f a) (p : ∀ x, 0 ≤ f x) : ∫⁻ x, .ofReal (f x) ∂μ = .ofReal a := by
  rw [← h.e, ofReal_integral_eq_lintegral_ofReal h.i (.of_forall p)]
/-- Rumin's inequality, with an arbitrary position dependent momentum cutoff. -/
lemma rumin {C} (L : LipschitzWith C q) (s : HasCompactSupport q) : ∃ t : Space → ℝ, Integrable t ∧ ∫ x, t x ≤ ∫ x, gr q x ∧
    ∀ᵐ x, ∀ κ, 0 < κ → 8*π^2*κ^2*(q x - Low (lK κ) q x)^2 ≤ t x := by
  have h : Cc q := ⟨L.continuous, s⟩
  have := FTc h; have := continuous_fourierChar; have := h.c
  --> this✝¹ : Continuous (FT q);  this✝ : Continuous ⇑𝐞;  this : Continuous q
  let F (z : Space × ℝ) := (q z.1 - Low (lE z.2) q z.1)^2
  have m : Measurable F := by
    simp only [F, ← (low_wave h (lEi _) _).e]
    --> ⊢ Measurable fun z => (q z.1 - ∫ (x : Space), lE z.2 x * wave q z.1 x) ^ 2
    refine (Measurable.sub (by fun_prop) (StronglyMeasurable.integral_prod_right' (f := fun z : (Space × ℝ) × Space => lE z.1.2 z.2 * wave q z.1.1 z.2) ?_).measurable).pow_const 2
    --> ⊢ StronglyMeasurable fun z => lE z.1.2 z.2 * wave q z.1.1 z.2
    exact (Measurable.mul (by unfold lE; fun_prop) (Continuous.measurable (by unfold wave; fun_prop))).stronglyMeasurable
  set c := √π/√2/2 with hc
  have c0 : 0 < c := by positivity
  have b : ∫⁻ z, .ofReal (F z) ∂(volume.prod vp) ≤ .ofReal (c/(4*π^2) * ∫ x, gr q x) := by
    rw [lintegral_prod_symm _ m.ennreal_ofReal.aemeasurable, ← ((ft_T L s).mul _).li fun _ => by positivity]
    --> ⊢ ∫⁻ (y : ℝ), ∫⁻ (x : Space), ENNReal.ofReal (F (x, y)) ∂volume ∂vp ≤ ∫⁻ (x : Space), ENNReal.ofReal (c / (4 * π ^ 2) * (4 * π ^ 2 * ‖x‖ ^ 2 * ‖FT q x‖ ^ 2))
    refine (lintegral_mono fun E => low_hi h (lEi E) fun k => (norm_of_nonneg (lE0 _ _)).trans_le (lE1 _ _)).trans ?_
    --> ⊢ ∫⁻ (a : ℝ), ∫⁻ (k : Space), ENNReal.ofReal (‖FT q k‖ ^ 2 * (1 - lE a k) ^ 2) ∂vp ≤ …
    rw [lintegral_lintegral_swap (Measurable.aemeasurable (by unfold lE Function.uncurry; /-> ⊢ Measurable fun a => (fun a k => ENNReal.ofReal (‖FT q k‖ ^ 2 * (1 - (1 - rexp (-(‖k‖ ^ 4)⁻¹ * a ^ 2))) ^ 2)) a.1 a.2 -/ fun_prop))]
    --> ⊢ ∫⁻ (y : Space), ∫⁻ (x : ℝ), ENNReal.ofReal (‖FT q y‖ ^ 2 * (1 - lE x y) ^ 2) ∂vp ≤ …
    refine lintegral_mono_ae ((aene 0).mono fun k hk => le_of_eq ?_)
    --> k : Space;  hk : 0 < ‖k - 0‖
    --> ⊢ ∫⁻ (x : ℝ), ENNReal.ofReal (‖FT q k‖ ^ 2 * (1 - lE x k) ^ 2) ∂vp = ENNReal.ofReal (c / (4 * π ^ 2) * (4 * π ^ 2 * ‖k‖ ^ 2 * ‖FT q k‖ ^ 2))
    rw [sub_zero] at hk
    --> hk : 0 < ‖k‖
    exact (((hg2 hk).mul (‖FT q k‖^2)).cg (fun E => by simp [lE]) (by rw [hc]; field_simp)).li fun _ => by positivity
  have F0 : 0 ≤ᵐ[volume.prod vp] F := .of_forall fun _ => sq_nonneg _
  have i : Integrable F (volume.prod vp) := ⟨m.aestronglyMeasurable, (hasFiniteIntegral_iff_ofReal F0).2 (b.trans_lt ENNReal.ofReal_lt_top)⟩
  rw [← ofReal_integral_eq_lintegral_ofReal i F0, ENNReal.ofReal_le_ofReal_iff (by unfold gr; positivity), integral_prod _ i] at b
  --> b : ∫ (x : Space), ∫ (y : ℝ), F (x, y) ∂vp ≤ c / (4 * π ^ 2) * ∫ (x : Space), gr q x
  refine ⟨fun x => 4*π^2/c * ∫ E, F (x,E) ∂vp, i.integral_prod_left.const_mul _, ?_, i.prod_right_ae.mono fun x i κ p => ?_⟩
  --> ⊢ ∫ (x : Space), (fun x => 4 * π ^ 2 / c * ∫ (E : ℝ), F (x, E) ∂vp) x ≤ ∫ (x : Space), gr q x
  · rw [integral_const_mul]; /-> ⊢ 4 * π ^ 2 / c * ∫ (a : Space), ∫ (E : ℝ), F (a, E) ∂vp ≤ ∫ (x : Space), gr q x -/ exact (mul_le_mul_of_nonneg_left b (by positivity)).trans_eq (by field_simp)
  --> x : Space;  i : Integrable (fun y => F (x, y)) vp;  κ : ℝ;  p : 0 < κ
  --> ⊢ 8 * π ^ 2 * κ ^ 2 * (q x - Low (lK κ) q x) ^ 2 ≤ (fun x => 4 * π ^ 2 / c * ∫ (E : ℝ), F (x, E) ∂vp) x
  · set d := q x - Low (lK κ) q x with hd
    --> ⊢ 8 * π ^ 2 * κ ^ 2 * d ^ 2 ≤ (fun x => 4 * π ^ 2 / c * ∫ (E : ℝ), F (x, E) ∂vp) x
    have := (((((hg (a := (κ^4)⁻¹) (by positivity)).mul (q x)).sub (low_avg h p x)).mul (2*(√2*d))).sub ((hg2 p).mul ((√2*d)^2))).le (.of i)
      (.of_forall fun E => by simp only [F]; /-> E : ℝ  ⊢ 2 * (√2 * d) * (q x * rexp (-(κ ^ 4)⁻¹ * E ^ 2) - rexp (-(κ ^ 4)⁻¹ * E ^ 2) * Low (lE E) q x) - (√2 * d) ^ 2 * rexp (-(κ ^ 4)⁻¹ * E ^ 2) ^ 2 ≤ (q x - Low (lE E) q x) ^ 2 -/ linarith [sq_nonneg (q x - Low (lE E) q x - √2*d*exp (-(κ^4)⁻¹*E^2))])
    --> this : 2 * (√2 * d) * (q x * (√π / √(κ ^ 4)⁻¹ / 2) - √π * κ ^ 2 / 2 * Low (lK κ) q x) - (√2 * d) ^ 2 * (√π / √2 / 2 * κ ^ 2) ≤ ∫ (x_1 : ℝ), F (x, x_1) ∂vp
    refine le_of_eq_of_le ?_ (mul_le_mul_of_nonneg_left this (by positivity))
    --> ⊢ 8 * π ^ 2 * κ ^ 2 * d ^ 2 = 4 * π ^ 2 / c * (2 * (√2 * d) * (q x * (√π / √(κ ^ 4)⁻¹ / 2) - √π * κ ^ 2 / 2 * Low (lK κ) q x) - (√2 * d) ^ 2 * (√π / √2 / 2 * κ ^ 2))
    rw [sq4, hc, hd]; field_simp; rw [sq_sqrt zero_le_two]; /-> ⊢ 8 * (q x - Low (lK κ) q x) ^ 2 = (q x - Low (lK κ) q x) ^ 2 * 4 * 2 * (2 - 1) -/ ring

-- Left out here: 21 repetitive declarations (a0, a1, a2, …, a20).
end Four
end SF
section SG
lemma Facts.a21 (F : Facts) : ((-(72.2989 : ℝ)) ≤ (Numerics.«lower» (Real.sqrt (31.2929 : ℝ))))  := F.2.2.2.2.2.2.2.2.2.2.2.2.2.2.2.2.2.2.2.2.2.1
lemma Facts.a22 (F : Facts) : ((∀ «u» : ℕ, «u» < (70 : ℕ) → ((0 : ℝ) < (Numerics.«ex» «u»))) ∧ (∀ «i» : ℕ, «i» < (22 : ℕ) → ((0 : ℝ) < (Numerics.«nr» «i»))))  := F.2.2.2.2.2.2.2.2.2.2.2.2.2.2.2.2.2.2.2.2.2.2.1
lemma Facts.a23 (F : Facts) : ((Numerics.«upper» (Real.sqrt (31.2929 : ℝ))) < (-(52.5436 : ℝ)))  := F.2.2.2.2.2.2.2.2.2.2.2.2.2.2.2.2.2.2.2.2.2.2.2.1

end SG
section SV
open Numerics
lemma k2K {t : ℝ} (h : 0 < t) (r : ℝ) : k2 t (r^2) = KK t r := by
  rw [KK, (Gboys h r).e, k2, boys]; simp only [mul_zero, pow_zero, one_mul]; /-> ⊢ 2 / √(π * t) * ∫ (t_1 : ℝ) in 0..1, rexp (-(r ^ 2 / t) * t_1 ^ 2) = π * (2 / √(π * t) / π * ∫ (t_1 : ℝ) in 0..1, rexp (-(r ^ 2 / t) * t_1 ^ 2)) -/ field_simp
def B1 : Space := !₂[0.004, 0, 2.831]
def B2 : Space := !₂[-0.004, 0, -2.763]
lemma B12 : ‖B1-B2‖ = √31.2929 := by
  rw [← sqrt_sq (norm_nonneg _), nsq]; congr 1; simp [B1, B2]; /-> ⊢ (4e-3 + 4e-3) ^ 2 + (2.831 + 2.763) ^ 2 = 31.2929 -/ norm_num
lemma nucB : nuclei = [(5,B1),(5,B2)] := rfl
lemma nucR : nuclearRepulsion nuclei = 25/√31.2929 := by
  simp [nucB, nuclearRepulsion, B12]; /-> ⊢ 5 * 5 / √31.2929 = 25 / √31.2929 -/ norm_num
def CE (u : ℕ) : Space := !₂[ce u 0, ce u 1, ce u 2]
def bf (u : ℕ) := gs (ex u) (CE u)
def CP (u v : ℕ) := ctr (ex u) (ex v) (CE u) (CE v)
lemma d2e (u v) : d2 u v = ‖CE u-CE v‖^2 := by simp [nsq, d2, CE, sum_range_succ]
lemma soe (u v) : so u v = ov (ex u) (ex v) (CE u) (CE v) := by simp only [so, ov, d2e, rd]
lemma CPe (u v) (k : Fin 3) : CP u v k = cp u v k := by
  fin_cases k <;> simp [CP, ctr, cp, CE] <;> ring
def bil (M : ℕ → ℕ → ℝ) (a b : ℕ → ℝ) := ∑ u ∈ range 70, ∑ v ∈ range 70, a u*b v*M u v
lemma bils (a b) : bil so a b = bil so b a := by
  unfold bil; rw [sum_comm]; refine sum_congr rfl fun u _ => sum_congr rfl fun v _ => ?_
  --> u : ℕ;  x✝¹ : u ∈ range 70;  v : ℕ;  x✝ : v ∈ range 70  ⊢ a v * b u * so v u = b u * a v * so u v
  simp only [soe, ov]; /-> ⊢ a v * b u * (rexp (-(ex v * ex u / (ex v + ex u)) * ‖CE v - CE u‖ ^ 2) * √(π / (ex v + ex u)) ^ 3) = b u * a v * (rexp (-(ex u * ex v / (ex u + ex v)) * ‖CE u - CE v‖ ^ 2) * √(π / (ex u + ex v)) ^ 3) -/ rw [norm_sub_rev, add_comm, mul_comm (ex v), mul_comm (a v)]
lemma ogo (F : Facts) (i) : i < 22 → ∀ j < i, lb i = lb j → bil so (og i) (og j) = 0 := by
  induction i using Nat.strong_induction_on with | _ i ih =>
  --> ih : ∀ m < i, m < 22 → ∀ j < m, lb m = lb j → bil so (og m) (og j) = 0
  intro hi j hj e
  --> hi : i < 22;  j : ℕ;  hj : j < i;  e : lb i = lb j
  obtain ⟨c, hc⟩ : ∃ c : ℕ → ℝ, ∀ k, c k = if lb i = lb k then bil so (co i) (og k)/nr k else 0 := ⟨_, fun _ => rfl⟩
  have a (w) : og i w = co i w-∑ k ∈ range i, c k*og k w := by rw [og]; /-> ⊢ co i w - ∑ j ∈ range i, (if lb i = lb j then (∑ u ∈ range 70, ∑ v ∈ range 70, co i u * og j v * so u v) / ∑ u ∈ range 70, ∑ v ∈ range 70, og j u * og j v * so u v else 0) * og j w = … -/ simp only [hc, bil, nr]
  have b : bil so (og i) (og j) = bil so (co i) (og j)-∑ k ∈ range i, c k*bil so (og k) (og j) := by
    simp only [bil, a, sub_mul, sum_sub_distrib, sum_mul, mul_sum, mul_assoc, sum_comm (s := range i) (t := range 70)]
  rw [b, sum_eq_single_of_mem j (mem_range.2 hj), hc, if_pos e]
  --> ⊢ bil so (co i) (og j) - bil so (co i) (og j) / nr j * bil so (og j) (og j) = 0
  · exact sub_eq_zero.2 (div_mul_cancel₀ _ (F.a22.2 j (by omega)).ne').symm
  --> ⊢ ∀ b ∈ range i, b ≠ j → c b * bil so (og b) (og j) = 0
  intro k hk n
  --> k : ℕ;  hk : k ∈ range i;  n : k ≠ j  ⊢ c k * bil so (og k) (og j) = 0
  have hk := mem_range.1 hk
  --> hk : k < i
  rw [hc]; split_ifs with h
  --> h : lb i = lb k  ⊢ bil so (co i) (og k) / nr k * bil so (og k) (og j) = 0
  · rcases n.lt_or_gt with n | n
    --> n : k < j
    · rw [bils (og k), ih j hj (by omega) k n (by omega), mul_zero]
    --> n : j < k
    · rw [ih k hk (by omega) j n (by omega), mul_zero]
  --> h : ¬lb i = lb k  ⊢ 0 * bil so (og k) (og j) = 0
  · simp
lemma HI.bil {α : Type} [MeasurableSpace α] {μ : Measure α} {f : ℕ → ℕ → α → ℝ} {M : ℕ → ℕ → ℝ} (h : ∀ u < 70, ∀ v < 70, HI μ (f u v) (M u v)) (a b) :
    HI μ (fun x => bil (fun u v => f u v x) a b) (bil M a b) :=
  HI.sum _ fun u hu => HI.sum _ fun v hv => (h u (mem_range.1 hu) v (mem_range.1 hv)).mul _
lemma regroup : ∑ i ∈ range 22, ∑ j ∈ range 22, ch i*ch j*(bil (fun u v => bil (eri u v) (oc j) (oc j)) (oc i) (oc i) -
    if lb i = lb j then bil (fun u v => bil (eri u v) (oc j) (oc i)) (oc i) (oc j) else 0) = ∑ u ∈ range 70, ∑ v ∈ range 70, e2 u v := by
  have a (u v w z) : dq u v*dq w z-∑ s ∈ range 4, ds s u z*ds s v w = ∑ i ∈ range 22, ∑ j ∈ range 22,
      ch i*ch j*(oc i u*oc i v*oc j w*oc j z-if lb i = lb j then oc i u*oc j v*oc j w*oc i z else 0) := by
    simp only [dq, ds, sum_mul_sum, sum_comm (s := range 4) (t := range 22), ← sum_sub_distrib]
    --> ⊢ ∑ x ∈ range 22, ∑ x_1 ∈ range 22, (ch x * oc x u * oc x v * (ch x_1 * oc x_1 w * oc x_1 z) - ∑ x_2 ∈ range 4, (if lb x = x_2 then ch x * oc x u * oc x z else 0) * if lb x_1 = x_2 then ch x_1 * oc x_1 v * oc x_1 w else 0) = …
    refine sum_congr rfl fun i _ => sum_congr rfl fun j _ => ?_
    --> i : ℕ;  x✝¹ : i ∈ range 22;  j : ℕ;  x✝ : j ∈ range 22
    --> ⊢ (ch i * oc i u * oc i v * (ch j * oc j w * oc j z) - ∑ x ∈ range 4, (if lb i = x then ch i * oc i u * oc i z else 0) * if lb j = x then ch j * oc j v * oc j w else 0) = …
    have : lb j < 4 := by unfold lb; /-> ⊢ (if j < 8 then 0 else if j < 16 then 1 else if j < 19 then 2 else 3) < 4 -/ split_ifs <;> omega
    simp [this]; /-> ⊢ (… - if lb i = lb j then ch i * oc i u * oc i z * (ch j * oc j v * oc j w) else 0) = … -/ split_ifs <;> ring
  simp only [e2, a, sum_mul, sum_comm (s := range 70) (t := range 22)]
  --> ⊢ … = ∑ x ∈ range 22, ∑ y ∈ range 22, ∑ x_1 ∈ range 70, ∑ x_2 ∈ range 70, ∑ x_3 ∈ range 70, ∑ x_4 ∈ range 70, ch x * ch y * (oc x x_1 * oc x x_2 * oc y x_3 * oc y x_4 - if lb x = lb y then oc x x_1 * oc y x_2 * oc y x_3 * oc x x_4 else 0) * eri x_1 x_2 x_3 x_4
  refine sum_congr rfl fun i _ => sum_congr rfl fun j _ => ?_
  --> i : ℕ;  x✝¹ : i ∈ range 22;  j : ℕ;  x✝ : j ∈ range 22
  --> ⊢ … = ∑ x ∈ range 70, ∑ x_1 ∈ range 70, ∑ x_2 ∈ range 70, ∑ x_3 ∈ range 70, ch i * ch j * (oc i x * oc i x_1 * oc j x_2 * oc j x_3 - if lb i = lb j then oc i x * oc j x_1 * oc j x_2 * oc i x_3 else 0) * eri x x_1 x_2 x_3
  split_ifs <;> simp only [bil, sub_zero, mul_sub, sub_mul, sum_sub_distrib, mul_sum, mul_assoc]
lemma parte : particles = moving 22 (fun i => ma i) (fun i => ch i) (fun i => lb i) [] nuclei := by
  unfold particles; /-> ⊢ moving 22 ![1, 1, 1, 1, 1, 1, 1, 1, 1, 1, 1, 1, 1, 1, 1, 1, 1836.15267, 1836.15267, 1836.15267, 1836.15267, 1836.15267, 1836.15267] ![-1, -1, -1, -1, -1, -1, -1, -1, -1, -1, -1, -1, -1, -1, -1, -1, 1, 1, 1, 1, 1, 1] ![0, 0, 0, 0, 0, 0, 0, 0, 1, 1, 1, 1, 1, 1, 1, 1, 2, 2, 2, 3, 3, 3] [] nuclei = … -/ congr 1 <;> ext i <;> fin_cases i <;> rfl
lemma upperB (F : Facts) {b : ℝ} (hb : ∀ ψ, particles.IsState ψ → b ≤ particles.energy ψ) : b ≤ upper √31.2929 := by
  rw [parte] at hb
  --> hb : ∀ (ψ : (Fin 22 → Space) → ℝ), (moving 22 (fun i => ma ↑i) (fun i => ch ↑i) (fun i => lb ↑i) [] nuclei).IsState ψ → b ≤ (moving 22 (fun i => ma ↑i) (fun i => ch ↑i) (fun i => lb ↑i) [] nuclei).energy ψ
  have p {u v} (hu : u < 70) (hv : v < 70) := add_pos (F.a22.1 u hu) (F.a22.1 v hv)
  --> p : ∀ {u v : ℕ}, u < 70 → v < 70 → 0 < ex u + ex v
  have p' {u v} (hu : u < 70) (hv : v < 70) := one_div_pos.2 (p hu hv)
  --> p' : ∀ {u v : ℕ}, u < 70 → v < 70 → 0 < 1 / (ex u + ex v)
  have G {u v} (hu : u < 70) (hv : v < 70) (x) : bf u x*bf v x = so u v*GG (1/(ex u+ex v)) ‖x-CP u v‖ := by
    rw [soe]; /-> ⊢ bf u x * bf v x = ov (ex u) (ex v) (CE u) (CE v) * GG (1 / (ex u + ex v)) ‖x - CP u v‖ -/ exact gs_G (p hu hv) _ _ _
  let φ (i : Fin 22) (x) := ∑ u ∈ range 70, oc i u*bf u x
  have m (i j : Fin 22) (x c) : bil (fun u v => bf u x*bf v x*c) (oc i) (oc j) = φ i x*φ j x*c := by
    simp only [φ]; rw [sum_mul_sum]; simp only [bil, sum_mul]
    --> ⊢ ∑ x_1 ∈ range 70, ∑ x_2 ∈ range 70, oc (↑i) x_1 * oc (↑j) x_2 * (bf x_1 x * bf x_2 x * c) = ∑ x_1 ∈ range 70, ∑ i_1 ∈ range 70, oc (↑i) x_1 * bf x_1 x * (oc (↑j) i_1 * bf i_1 x) * c
    exact sum_congr rfl fun i _ => sum_congr rfl fun j _ => by ring
  have d (i x v) : fderiv ℝ (φ i) x v = ∑ u ∈ range 70, oc i u*fderiv ℝ (bf u) x v := by
    have : HasFDerivAt (φ i) _ x := HasFDerivAt.fun_sum fun u _ => ((gs_cd (ex u) (CE u)).differentiable (by simp) x).hasFDerivAt.const_mul (oc i u)
    --> this : HasFDerivAt (φ i) (∑ i_1 ∈ range 70, oc (↑i) i_1 • fderiv ℝ (gs (ex i_1) (CE i_1)) x) x
    rw [this.fderiv]; /-> ⊢ (∑ i_1 ∈ range 70, oc (↑i) i_1 • fderiv ℝ (gs (ex i_1) (CE i_1)) x) v = … -/ simp [bf]
  refine (slater _ _ _ _ (fun i => by unfold ma; split_ifs <;> norm_num) (fun i j h => ?_) hb φ (fun i => ContDiff.sum fun u _ => contDiff_const.mul (gs_cd _ _))
    (S := fun i j => bil so (oc i) (oc j)) (T := fun i j => bil tm (oc i) (oc j)) (V := fun i j => bil vm (oc i) (oc j))
    (W := fun i j k l => bil (fun u v => bil (eri u v) (oc k) (oc l)) (oc i) (oc j)) (fun i j => ?_) (fun i j h => ?_) (fun i j => ?_) (fun i j => ?_) (fun i j k l => ?_)).trans_eq ?_
  --> i j : Fin 22;  h : lb ↑i = lb ↑j  ⊢ ma ↑i = ma ↑j ∧ ch ↑i = ch ↑j
  · have : i.1 < 16 ↔ j.1 < 16 := by unfold lb at h; /-> h : (if ↑i < 8 then 0 else if ↑i < 16 then 1 else if ↑i < 19 then 2 else 3) = if ↑j < 8 then 0 else if ↑j < 16 then 1 else if ↑j < 19 then 2 else 3 -/ split_ifs at h <;> omega
    simp only [ma, ch, this, and_self]
  --> i j : Fin 22  ⊢ HI volume (fun x => φ i x * φ j x) (bil so (oc ↑i) (oc ↑j))
  · refine (HI.bil (fun u hu v hv => ?_) _ _).cg (fun x => (m i j x 1).trans (mul_one _)) rfl
    --> u : ℕ;  hu : u < 70;  v : ℕ;  hv : v < 70  ⊢ HI volume (fun x => bf u x * bf v x * 1) (so u v)
    exact (gi2 (p hu hv) (CE u) (CE v)).cg (fun x => (mul_one _).symm) (soe u v).symm
  --> i j : Fin 22;  h : lb ↑i = lb ↑j  ⊢ bil so (oc ↑i) (oc ↑j) = if i = j then 1 else 0
  · have : bil so (oc i) (oc j) = bil so (og i) (og j)/(√(nr i)*√(nr j)) := by
      simp only [bil, oc, sum_div]; /-> ⊢ ∑ u ∈ range 70, ∑ v ∈ range 70, og (↑i) u / √(nr ↑i) * (og (↑j) v / √(nr ↑j)) * so u v = ∑ x ∈ range 70, ∑ i_1 ∈ range 70, og (↑i) x * og (↑j) i_1 * so x i_1 / (√(nr ↑i) * √(nr ↑j)) -/ exact sum_congr rfl fun i _ => sum_congr rfl fun j _ => by ring
    rw [this]
    --> ⊢ bil so (og ↑i) (og ↑j) / (√(nr ↑i) * √(nr ↑j)) = if i = j then 1 else 0
    rcases lt_trichotomy i j with n | rfl | n
    --> n : i < j
    · rw [bils, ogo F j j.2 i n h.symm]; /-> ⊢ 0 / (√(nr ↑i) * √(nr ↑j)) = if i = j then 1 else 0 -/ simp [n.ne]
    --> h : lb ↑i = lb ↑i;  this : bil so (oc ↑i) (oc ↑i) = bil so (og ↑i) (og ↑i) / (√(nr ↑i) * √(nr ↑i))
    --> ⊢ bil so (og ↑i) (og ↑i) / (√(nr ↑i) * √(nr ↑i)) = if i = i then 1 else 0
    · rw [mul_self_sqrt (F.a22.2 i i.2).le, if_pos rfl]; /-> ⊢ bil so (og ↑i) (og ↑i) / nr ↑i = 1 -/ exact div_self (F.a22.2 i i.2).ne'
    --> n : j < i
    · rw [ogo F i i.2 j n h]; simp [n.ne']
  --> i j : Fin 22
  --> ⊢ HI volume (fun x => ∑ k, (fderiv ℝ (φ i) x) (ee k) * (fderiv ℝ (φ j) x) (ee k)) (bil tm (oc ↑i) (oc ↑j))
  · refine (HI.bil (fun u hu v hv => gs_T (p hu hv) (CE u) (CE v)) (oc i) (oc j)).cg (fun x => ?_) (by simp only [bil, tm, soe, rd, d2e])
    --> x : Space
    --> ⊢ bil (fun u v => ∑ k, (fderiv ℝ (gs (ex u) (CE u)) x) (ee k) * (fderiv ℝ (gs (ex v) (CE v)) x) (ee k)) (oc ↑i) (oc ↑j) = …
    simp only [d, sum_mul_sum]; simp only [bil, bf, mul_sum, sum_comm (s := (univ : Finset (Fin 3))) (t := range 70)]
    --> ⊢ ∑ x_1 ∈ range 70, ∑ x_2 ∈ range 70, ∑ i_1, oc (↑i) x_1 * oc (↑j) x_2 * ((fderiv ℝ (gs (ex x_1) (CE x_1)) x) (ee i_1) * (fderiv ℝ (gs (ex x_2) (CE x_2)) x) (ee i_1)) = ∑ x_1 ∈ range 70, ∑ y ∈ range 70, ∑ x_2, oc (↑i) x_1 * (fderiv ℝ (gs (ex x_1) (CE x_1)) x) (ee x_2) * (oc (↑j) y * (fderiv ℝ (gs (ex y) (CE y)) x) (ee x_2))
    exact sum_congr rfl fun i _ => sum_congr rfl fun j _ => sum_congr rfl fun j _ => by ring
  --> i j : Fin 22
  --> ⊢ HI volume (fun x => φ i x * φ j x * (List.map (fun n => n.1 / ‖x - n.2‖) nuclei).sum) (bil vm (oc ↑i) (oc ↑j))
  · refine (HI.bil (fun u hu v hv => ?_) _ _).cg (fun x => m i j x _) rfl
    --> u : ℕ;  hu : u < 70;  v : ℕ;  hv : v < 70
    --> ⊢ HI volume (fun x => bf u x * bf v x * (List.map (fun n => n.1 / ‖x - n.2‖) nuclei).sum) (vm u v)
    refine (((GC (p' hu hv) (CP u v) B1).add (GC (p' hu hv) (CP u v) B2)).mul (5*so u v)).cg (fun x => ?_) ?_
    --> x : Space
    --> ⊢ 5 * so u v * (GG (1 / (ex u + ex v)) ‖x - CP u v‖ / ‖x - B1‖ + GG (1 / (ex u + ex v)) ‖x - CP u v‖ / ‖x - B2‖) = …
    · simp [G hu hv, nucB]; /-> ⊢ 5 * so u v * (GG (ex u + ex v)⁻¹ ‖x - CP u v‖ / ‖x - B1‖ + GG (ex u + ex v)⁻¹ ‖x - CP u v‖ / ‖x - B2‖) = so u v * GG (ex u + ex v)⁻¹ ‖x - CP u v‖ * (5 / ‖x - B1‖ + 5 / ‖x - B2‖) -/ ring
    --> ⊢ 5 * so u v * (KK (1 / (ex u + ex v)) ‖CP u v - B1‖ + KK (1 / (ex u + ex v)) ‖CP u v - B2‖) = vm u v
    · simp only [← k2K (p' hu hv), nsq, vm, vn]; simp [CPe, B1, B2]
  --> i j k l : Fin 22
  --> ⊢ HI volume (fun p => φ i p.1 * φ j p.1 * (φ k p.2 * φ l p.2 / ‖p.1 - p.2‖)) (bil (fun u v => bil (eri u v) (oc ↑k) (oc ↑l)) (oc ↑i) (oc ↑j))
  · have (u) (hu : u < 70) (v) (hv : v < 70) (w) (hw : w < 70) (z) (hz : z < 70) := ((GGC (p' hu hv) (p' hw hz) (CP u v) (CP w z)).mul (so u v*so w z)).cg
      (g := fun x => bf w x.2*bf z x.2*(bf u x.1*bf v x.1/‖x.1-x.2‖)) (b := eri u v w z) (fun x => by rw [G hu hv, G hw hz]; /-> u : ℕ;  hu : u < 70;  v : ℕ;  hv : v < 70;  w : ℕ;  hw : w < 70;  z : ℕ;  hz : z < 70;  x : Space × Space  ⊢ so u v * so w z * (GG (1 / (ex u + ex v)) ‖x.1 - CP u v‖ * (GG (1 / (ex w + ex z)) ‖x.2 - CP w z‖ / ‖x.1 - x.2‖)) = so w z * GG (1 / (ex w + ex z)) ‖x.2 - CP w z‖ * (so u v * GG (1 / (ex u + ex v)) ‖x.1 - CP u v‖ / ‖x.1 - x.2‖) -/ ring)
      (by rw [← k2K (add_pos (p' hu hv) (p' hw hz))]; /-> u : ℕ;  hu : u < 70;  v : ℕ;  hv : v < 70;  w : ℕ;  hw : w < 70;  z : ℕ;  hz : z < 70  ⊢ so u v * so w z * k2 (1 / (ex u + ex v) + 1 / (ex w + ex z)) (‖CP u v - CP w z‖ ^ 2) = eri u v w z -/ simp [nsq, eri, CPe, sum_range_succ])
    --> this : ∀ u < 70, ∀ v < 70, ∀ w < 70, ∀ z < 70, HI volume (fun x => bf w x.2 * bf z x.2 * (bf u x.1 * bf v x.1 / ‖x.1 - x.2‖)) (eri u v w z)
    refine (HI.bil (fun u hu v hv => ?_) _ _).cg (fun x : Space × Space => m i j x.1 _) rfl
    --> u : ℕ;  hu : u < 70;  v : ℕ;  hv : v < 70
    --> ⊢ HI volume (fun x => bf u x.1 * bf v x.1 * (φ k x.2 * φ l x.2 / ‖x.1 - x.2‖)) (bil (eri u v) (oc ↑k) (oc ↑l))
    exact (HI.bil (this u hu v hv) _ _).cg (fun x => by rw [m]; ring) rfl
  --> ⊢ ∑ i, 1 / (2 * ma ↑i) * bil tm (oc ↑i) (oc ↑i) + ∑ i, ch ↑i * bil vm (oc ↑i) (oc ↑i) + (∑ i, ∑ j, ch ↑i * ch ↑j * (bil (fun u v => bil (eri u v) (oc ↑j) (oc ↑j)) (oc ↑i) (oc ↑i) - if lb ↑i = lb ↑j then bil (fun u v => bil (eri u v) (oc ↑j) (oc ↑i)) (oc ↑i) (oc ↑j) else 0)) / 2 + nuclearRepulsion nuclei = upper √31.2929
  · rw [upper, ← regroup, nucR]; simp only [sum_range (n := 22)]; /-> ⊢ … + 25 / √31.2929 = ∑ i, 1 / (2 * ma ↑i) * ∑ u ∈ range 70, ∑ v ∈ range 70, oc (↑i) u * oc (↑i) v * tm u v + ∑ i, ch ↑i * ∑ u ∈ range 70, ∑ v ∈ range 70, oc (↑i) u * oc (↑i) v * vm u v + (∑ i, ∑ j, ch ↑i * ch ↑j * (bil (fun u v => bil (eri u v) (oc ↑j) (oc ↑j)) (oc ↑i) (oc ↑i) - if lb ↑i = lb ↑j then bil (fun u v => bil (eri u v) (oc ↑j) (oc ↑i)) (oc ↑i) (oc ↑j) else 0)) / 2 + 25 / √31.2929 -/ rfl

end SV
section SS
abbrev Sp := Metric.sphere (0:Space) 1
def sig : Measure Sp := (volume : Measure Space).toSphere
instance : IsFiniteMeasure sig := by unfold sig; infer_instance
lemma spi {f : Sp → ℝ} (h : Continuous f) : HI sig f (∫ w, f w ∂sig) := .of (h.integrable_of_hasCompactSupport (.of_compactSpace _))
lemma sp1 (w : Sp) : w.1 0^2+w.1 1^2+w.1 2^2 = 1 := by rw [← nsq]; simp
lemma sigu : sig.real Set.univ = 4*π := by
  simp [sig, Measure.real, EuclideanSpace.volume_ball_fin_three]
  rw [ENNReal.toReal_ofReal (by positivity)]; ring
lemma pol0 (f : Space → ℝ) : ∫ x, f x = ∫ p, f (p.2.1 • p.1.1) ∂(sig.prod (Measure.volumeIoiPow 2)) ∧
    (Integrable f → Integrable (fun p => f (p.2.1 • p.1.1)) (sig.prod (Measure.volumeIoiPow 2))) := …  -- left out, as it's proved elsewhere
lemma HI.pol {f : Space → ℝ} {a} (h : HI volume f a) : HI (volume.restrict (Set.Ioi (0:ℝ))) (fun r => r^2*∫ w, f (r • w.1) ∂sig) a := …  -- left out, as it's proved elsewhere
lemma sprot (f : Space → ℝ) (R : Space ≃ₗᵢ[ℝ] Space) : ∫ w, f (R w.1) ∂sig = ∫ w, f w.1 ∂sig := by
  have a (f : Space → ℝ) : ∫ x : Space, f (‖x‖⁻¹ • x)*exp (-1*‖x‖^2) = (∫ w, f w.1 ∂sig)*∫ r, exp (-1*r.1^2) ∂Measure.volumeIoiPow 2 := by
    rw [(pol0 _).1, ← integral_prod_mul]; congr 1; ext p
    --> p : ↑Sp × ↑(Set.Ioi 0)
    --> ⊢ f (‖↑p.2 • ↑p.1‖⁻¹ • ↑p.2 • ↑p.1) * rexp (-1 * ‖↑p.2 • ↑p.1‖ ^ 2) = f ↑p.1 * rexp (-1 * ↑p.2 ^ 2)
    have : 0 < p.2.1 := p.2.2
    simp [norm_smul, abs_of_pos this, smul_smul, this.ne']
  have b := R.measurePreserving.integral_comp R.toHomeomorph.measurableEmbedding (fun x => f (‖x‖⁻¹ • x)*exp (-1*‖x‖^2))
  --> b : ∫ (x : Space), f (‖R x‖⁻¹ • R x) * rexp (-1 * ‖R x‖ ^ 2) ∂volume = ∫ (y : Space), f (‖y‖⁻¹ • y) * rexp (-1 * ‖y‖ ^ 2) ∂volume
  simp only [R.norm_map, ← R.map_smul] at b
  --> b : ∫ (x : Space), f (R (‖x‖⁻¹ • x)) * rexp (-1 * ‖x‖ ^ 2) ∂volume = …
  rw [a f, a (fun x => f (R x))] at b
  --> b : (∫ (w : ↑Sp), f (R ↑w) ∂sig) * ∫ (r : ↑(Set.Ioi 0)), rexp (-1 * ↑r ^ 2) ∂Measure.volumeIoiPow 2 = (∫ (w : ↑Sp), f ↑w ∂sig) * ∫ (r : ↑(Set.Ioi 0)), rexp (-1 * ↑r ^ 2) ∂Measure.volumeIoiPow 2
  refine mul_right_cancel₀ (fun h => ?_) b
  --> h : ∫ (r : ↑(Set.Ioi 0)), rexp (-1 * ↑r ^ 2) ∂Measure.volumeIoiPow 2 = 0  ⊢ False
  have := a fun _ => 1
  --> this : ∫ (x : Space), 1 * rexp (-1 * ‖x‖ ^ 2) = (∫ (w : ↑Sp), 1 ∂sig) * ∫ (r : ↑(Set.Ioi 0)), rexp (-1 * ↑r ^ 2) ∂Measure.volumeIoiPow 2
  simp only [h, one_mul, mul_zero, (gi one_pos).e] at this
  --> this : √(π / 1) ^ 3 = 0
  exact absurd this (by positivity)
def JJ (k : Fin 3) (x : Space) : Space := x (k+1) • ee (k+2)-x (k+2) • ee (k+1)
@[fun_prop] lemma JJd (k) : ContDiff ℝ (⊤ : ℕ∞) (JJ k) := by unfold JJ; fun_prop
@[fun_prop] lemma JJc (k) : Continuous (JJ k) := (JJd k).continuous
lemma spder {f g : ℝ → Sp → ℝ} (hf : Continuous f.uncurry) (hg : Continuous g.uncurry) (d : ∀ t w, HasDerivAt (f · w) (g t w) t) (t) :
    HasDerivAt (fun t => ∫ w, f t w ∂sig) (∫ w, g t w ∂sig) t := …  -- left out, as it's proved elsewhere
lemma spibp {f : Space → ℝ} (h : ContDiff ℝ (⊤ : ℕ∞) f) (k) : ∫ w, fderiv ℝ f w.1 (JJ k w.1) ∂sig = 0 := by
  let R (t : ℝ) (x : Space) := x+sin t • JJ k x+(1-cos t) • JJ k (JJ k x)
  have a (t) : ∫ w, f (R t w.1) ∂sig = ∫ w, f w.1 ∂sig := by
    refine sprot f (LinearIsometry.toLinearIsometryEquiv ⟨⟨⟨R t, fun x y => ?_⟩, fun c x => ?_⟩, fun x => ?_⟩ rfl)
    --> x y : Space  ⊢ R t (x + y) = R t x + R t y
    · ext i; simp only [R, JJ, PiLp.add_apply, PiLp.sub_apply, PiLp.smul_apply, smul_eq_mul, RingHom.id_apply]; /-> i : Fin 3  ⊢ (long) -/ ring
    --> c : ℝ;  x : Space
    --> ⊢ { toFun := R t, map_add' := ⋯ }.toFun (c • x) = (RingHom.id ℝ) c • { toFun := R t, map_add' := ⋯ }.toFun x
    · ext i; simp only [R, JJ, PiLp.add_apply, PiLp.sub_apply, PiLp.smul_apply, smul_eq_mul, RingHom.id_apply]; ring
    --> x : Space  ⊢ ‖{ toFun := R t, map_add' := ⋯, map_smul' := ⋯ } x‖ = ‖x‖
    · change ‖R t x‖ = _
      --> ⊢ ‖R t x‖ = ‖x‖
      rw [← sq_eq_sq₀ (norm_nonneg _) (norm_nonneg _), nsq, nsq]
      --> ⊢ (R t x).ofLp 0 ^ 2 + (R t x).ofLp 1 ^ 2 + (R t x).ofLp 2 ^ 2 = x.ofLp 0 ^ 2 + x.ofLp 1 ^ 2 + x.ofLp 2 ^ 2
      have := sin_sq_add_cos_sq t
      --> this : sin t ^ 2 + cos t ^ 2 = 1
      fin_cases k <;> simp [R, JJ, ee] <;> grind
  have c := h.continuous
  --> c : Continuous f
  have c' := h.continuous_fderiv (by simp)
  --> c' : Continuous (fderiv ℝ f)
  have := spder (f := fun t w => f (R t w.1)) (g := fun t w => fderiv ℝ f (R t w.1) (cos t • JJ k w.1+sin t • JJ k (JJ k w.1)))
    (by unfold Function.uncurry R; fun_prop) (by unfold Function.uncurry R; fun_prop) (fun t w => (h.differentiable (by simp) _).hasFDerivAt.comp_hasDerivAt t (by
      --> t : ℝ;  w : ↑Sp  ⊢ HasDerivAt (fun x => R x ↑w) (cos t • JJ k ↑w + sin t • JJ k (JJ k ↑w)) t
      simpa only [neg_neg] using (((hasDerivAt_sin t).smul_const (JJ k w.1)).const_add w.1).fun_add (((hasDerivAt_cos t).const_sub 1).smul_const (JJ k (JJ k w.1))))) 0
  --> this : HasDerivAt (fun t => ∫ (w : ↑Sp), f (R t ↑w) ∂sig) (∫ (w : ↑Sp), (fderiv ℝ f (R 0 ↑w)) (cos 0 • JJ k ↑w + sin 0 • JJ k (JJ k ↑w)) ∂sig) 0
  simp only [a] at this
  --> this : HasDerivAt (fun t => ∫ (w : ↑Sp), f ↑w ∂sig) … 0
  simpa [R] using this.unique (hasDerivAt_const _ _)
def SM : Subalgebra ℝ (Space → ℝ) where
  carrier := {f | ContDiff ℝ (⊤ : ℕ∞) f}
  mul_mem' {f g} (a : ContDiff ℝ (⊤:ℕ∞) f) (b : ContDiff ℝ (⊤:ℕ∞) g) := (ContDiff.mul a b : ContDiff ℝ (⊤:ℕ∞) fun x => f x*g x)
  add_mem' {f g} (a : ContDiff ℝ (⊤:ℕ∞) f) (b : ContDiff ℝ (⊤:ℕ∞) g) := (ContDiff.add a b : ContDiff ℝ (⊤:ℕ∞) fun x => f x+g x)
  algebraMap_mem' r := (contDiff_const : ContDiff ℝ (⊤:ℕ∞) fun _ : Space => r)
lemma smc (f : SM) : ContDiff ℝ (⊤ : ℕ∞) f.1 := f.2
lemma smd (f : SM) (x) : DifferentiableAt ℝ f.1 x := (smc f).differentiable (by simp) x
def DD (k : Fin 3) : SM →ₗ[ℝ] SM where
  toFun f := ⟨fun x => fderiv ℝ f.1 x (JJ k x), ((smc f).fderiv_right (m := (⊤ : ℕ∞)) (by simp)).clm_apply (JJd k)⟩
  map_add' f g := by ext x; /-> x : Space  ⊢ ↑⟨fun x => (fderiv ℝ (↑(f + g)) x) (JJ k x), ⋯⟩ x = ↑(⟨fun x => (fderiv ℝ (↑f) x) (JJ k x), ⋯⟩ + ⟨fun x => (fderiv ℝ (↑g) x) (JJ k x), ⋯⟩) x -/ simp [fderiv_add (smd f x) (smd g x)]
  map_smul' c f := by ext x; /-> x : Space  ⊢ ↑⟨fun x => (fderiv ℝ (↑(c • f)) x) (JJ k x), ⋯⟩ x = ↑((RingHom.id ℝ) c • ⟨fun x => (fderiv ℝ (↑f) x) (JJ k x), ⋯⟩) x -/ simp [fderiv_const_smul (smd f x)]
lemma DDe (k f x) : (DD k f).1 x = fderiv ℝ f.1 x (JJ k x) := rfl
def jc : SM →ₗ[ℝ] C(Sp,ℝ) := ⟨⟨fun f => ⟨fun w => f.1 w.1, (smc f).continuous.comp continuous_subtype_val⟩, fun _ _ => rfl⟩, fun _ _ => rfl⟩
def tl : C(Sp,ℝ) →L[ℝ] Lp ℝ 2 sig := ContinuousMap.toLp 2 sig ℝ
def jl : SM →ₗ[ℝ] Lp ℝ 2 sig := tl.toLinearMap ∘ₗ jc
lemma tli (f g : C(Sp,ℝ)) : HI sig (fun w => f w*g w) (inner ℝ (tl f) (tl g)) :=
  (spi (f.continuous.mul g.continuous)).cg (fun _ => rfl) (by rw [tl, ContinuousMap.inner_toLp]; /-> ⊢ ∫ (w : ↑Sp), (⇑f * ⇑g) w ∂sig = ∫ (x : ↑Sp), g x * (starRingEnd ℝ) (f x) ∂sig -/ simp [mul_comm])
lemma jli (f g : SM) : HI sig (fun w => f.1 w.1*g.1 w.1) (inner ℝ (jl f) (jl g)) := tli (jc f) (jc g)
lemma skew (k f g) : inner ℝ (jl (DD k f)) (jl g) = -inner ℝ (jl f) (jl (DD k g)) := by
  rw [eq_neg_iff_add_eq_zero, ← ((jli _ _).add (jli _ _)).e, ← spibp (smc (f*g)) k]
  --> ⊢ ∫ (x : ↑Sp), ↑((DD k) f) ↑x * ↑g ↑x + ↑f ↑x * ↑((DD k) g) ↑x ∂sig = ∫ (w : ↑Sp), (fderiv ℝ ↑(f * g) ↑w) (JJ k ↑w) ∂sig
  congr 1; ext w; simp [DDe, fderiv_mul (smd f _) (smd g _)]; /-> w : ↑Sp  ⊢ (fderiv ℝ ↑f ↑w) (JJ k ↑w) * ↑g ↑w + ↑f ↑w * (fderiv ℝ ↑g ↑w) (JJ k ↑w) = ↑f ↑w * (fderiv ℝ ↑g ↑w) (JJ k ↑w) + ↑g ↑w * (fderiv ℝ ↑f ↑w) (JJ k ↑w) -/ ring
def La : SM →ₗ[ℝ] Lp ℝ 2 sig := -∑ k, jl ∘ₗ DD k ∘ₗ DD k
lemma Lai (f g) : inner ℝ (La f) (jl g) = ∑ k, inner ℝ (jl (DD k f)) (jl (DD k g)) := by
  simp only [La, LinearMap.neg_apply, LinearMap.sum_apply, LinearMap.comp_apply, inner_neg_left, sum_inner, skew _ _ g, sum_neg_distrib, neg_neg]
lemma Las (f g) : inner ℝ (La f) (jl g) = inner ℝ (La g) (jl f) := by
  rw [Lai, Lai]; /-> ⊢ ∑ k, inner ℝ (jl ((DD k) f)) (jl ((DD k) g)) = ∑ k, inner ℝ (jl ((DD k) g)) (jl ((DD k) f)) -/ simp only [real_inner_comm]
def mo (a b c : ℕ) : SM := ⟨fun x => x 0^a*x 1^b*x 2^c, by change ContDiff ℝ (⊤:ℕ∞) fun x : Space => x 0^a*x 1^b*x 2^c; fun_prop⟩
lemma moe (a b c x) : (mo a b c).1 x = x 0^a*x 1^b*x 2^c := rfl
lemma Dmo (k) (a b c : ℕ) : DD k (mo a b c) = ![(c:ℝ) • mo a (b+1) (c-1)-(b:ℝ) • mo a (b-1) (c+1), (a:ℝ) • mo (a-1) b (c+1)-(c:ℝ) • mo (a+1) b (c-1), (b:ℝ) • mo (a+1) (b-1) c-(a:ℝ) • mo (a-1) (b+1) c] k := by
  ext x
  --> x : Space  ⊢ ↑((DD k) (mo a b c)) x = ↑(… k) x
  have p (i : Fin 3) (n : ℕ) := ((EuclideanSpace.proj i : Space →L[ℝ] ℝ).hasFDerivAt (x := x)).pow n
  --> p : ∀ (i : Fin 3) (n : ℕ), HasFDerivAt (fun x => (EuclideanSpace.proj i) x ^ n) ((n • (EuclideanSpace.proj i) x ^ (n - 1)) • EuclideanSpace.proj i) x
  have : HasFDerivAt (mo a b c).1 _ x := ((p 0 a).mul (p 1 b)).mul (p 2 c)
  --> this : HasFDerivAt (↑(mo a b c)) (((fun x => (EuclideanSpace.proj 0) x ^ a) * fun x => (EuclideanSpace.proj 1) x ^ b) x • (c • (EuclideanSpace.proj 2) x ^ (c - 1)) • EuclideanSpace.proj 2 + x.ofLp 2 ^ c • ((EuclideanSpace.proj 0) x ^ a • (b • (EuclideanSpace.proj 1) x ^ (b - 1)) • EuclideanSpace.proj 1 + (EuclideanSpace.proj 1) x ^ b • (a • (EuclideanSpace.proj 0) x ^ (a - 1)) • EuclideanSpace.proj 0)) x
  rw [DDe, this.fderiv]
  --> ⊢ (((fun x => (EuclideanSpace.proj 0) x ^ a) * fun x => (EuclideanSpace.proj 1) x ^ b) x • (c • (EuclideanSpace.proj 2) x ^ (c - 1)) • EuclideanSpace.proj 2 + x.ofLp 2 ^ c • ((EuclideanSpace.proj 0) x ^ a • (b • (EuclideanSpace.proj 1) x ^ (b - 1)) • EuclideanSpace.proj 1 + (EuclideanSpace.proj 1) x ^ b • (a • (EuclideanSpace.proj 0) x ^ (a - 1)) • EuclideanSpace.proj 0)) (JJ k x) = …
  fin_cases k <;> simp [JJ, ee, moe] <;> ring
def lm (n : ℕ) : ℝ := n*(n+1)
lemma Lmo (a b c : ℕ) : La (mo a b c) = lm (a+b+c) • jl (mo a b c)-jl ((a*(a-1):ℝ) • mo (a-2) b c+(b*(b-1):ℝ) • mo a (b-2) c+(c*(c-1):ℝ) • mo a b (c-2)) := by
  have : La (mo a b c) = jl (-∑ k, DD k (DD k (mo a b c))) := by simp [La]
  rw [this, ← map_smul, ← map_sub]
  --> ⊢ jl (-∑ k, (DD k) ((DD k) (mo a b c))) = jl (lm (a + b + c) • mo a b c - …)
  refine congrArg tl (ContinuousMap.ext fun w => ?_)
  --> w : ↑Sp  ⊢ (jc (-∑ k, (DD k) ((DD k) (mo a b c)))) w = (jc …) w
  have e (f) : jc f w = f.1 w.1 := rfl
  simp only [Fin.sum_univ_three, Dmo, Matrix.cons_val, map_sub, map_smul, map_add, map_neg, ContinuousMap.add_apply, ContinuousMap.sub_apply, ContinuousMap.neg_apply, ContinuousMap.smul_apply]
  simp only [e, moe, smul_eq_mul]
  have h := sp1 w
  --> h : (↑w).ofLp 0 ^ 2 + (↑w).ofLp 1 ^ 2 + (↑w).ofLp 2 ^ 2 = 1  ⊢ (long)
  generalize w.1 0 = x, w.1 1 = y, w.1 2 = z at *
  --> x y z : ℝ;  h : x ^ 2 + y ^ 2 + z ^ 2 = 1  ⊢ (long)
  linear_combination (norm := skip) -(a*(a-1)*x^(a-2)*y^b*z^c+b*(b-1)*x^a*y^(b-2)*z^c+c*(c-1)*x^a*y^b*z^(c-2))*h
  have s (n : ℕ) : n+1+1-2 = n := rfl
  rcases a with _|_|a <;> rcases b with _|_|b <;> rcases c with _|_|c <;> simp only [lm, s, Nat.add_sub_cancel] <;> push_cast <;> ring
def PP (n : ℕ) : Submodule ℝ SM := .span ℝ ((fun p : ℕ × ℕ × ℕ => mo p.1 p.2.1 p.2.2) '' {p | p.1+p.2.1+p.2.2 < n})
lemma moP {a b c n} (h : a+b+c < n) : mo a b c ∈ PP n := Submodule.subset_span ⟨(a,b,c), h, rfl⟩
lemma PPle {n} {Q : Submodule ℝ SM} (h : ∀ a b c, a+b+c < n → mo a b c ∈ Q) : PP n ≤ Q :=
  Submodule.span_le.2 (by rintro _ ⟨p, k, rfl⟩; /-> p : ℕ × ℕ × ℕ;  k : p ∈ {p | p.1 + p.2.1 + p.2.2 < n}  ⊢ (fun p => mo p.1 p.2.1 p.2.2) p ∈ ↑Q -/ exact h _ _ _ k)
lemma PPm {n m} (h : n ≤ m) : PP n ≤ PP m := PPle fun _ _ _ k => moP (by omega)
instance (n) : FiniteDimensional ℝ (PP n) := FiniteDimensional.span_of_finite _ (((Set.finite_Iic (n,n,n)).subset (by
  --> ⊢ {p | p.1 + p.2.1 + p.2.2 < n} ⊆ Set.Iic (n, n, n)
  rintro ⟨a,b,c⟩ h; simp at h ⊢; omega)).image _)
lemma LaP (n) : PP n ≤ ((PP n).map jl).comap La := PPle fun a b c h => by
  --> ⊢ mo a b c ∈ Submodule.comap La (Submodule.map jl (PP n))
  rw [Submodule.mem_comap, Lmo, ← map_smul, ← map_sub]
  --> ⊢ jl (lm (a + b + c) • mo a b c - ((↑a * (↑a - 1)) • mo (a - 2) b c + (↑b * (↑b - 1)) • mo a (b - 2) c + (↑c * (↑c - 1)) • mo a b (c - 2))) ∈ Submodule.map jl (PP n)
  refine Submodule.mem_map_of_mem (sub_mem ?_ (add_mem (add_mem ?_ ?_) ?_)) <;> exact Submodule.smul_mem _ _ (moP (by omega))
lemma LaQ (n) : PP (n+1) ≤ ((PP n).map jl).comap (lm n • jl-La) := PPle fun a b c h => by
  --> ⊢ mo a b c ∈ Submodule.comap (lm n • jl - La) (Submodule.map jl (PP n))
  change lm n • jl _-La _ ∈ (PP n).map jl
  --> ⊢ lm n • jl (mo a b c) - La (mo a b c) ∈ Submodule.map jl (PP n)
  rcases Nat.lt_succ_iff_lt_or_eq.1 h with h | h
  --> h : a + b + c < n
  · exact sub_mem (Submodule.smul_mem _ _ (Submodule.mem_map_of_mem (moP h))) (LaP n (moP h))
  --> h : a + b + c = n
  rw [Lmo, h, sub_sub_cancel]
  --> ⊢ jl ((↑a * (↑a - 1)) • mo (a - 2) b c + (↑b * (↑b - 1)) • mo a (b - 2) c + (↑c * (↑c - 1)) • mo a b (c - 2)) ∈ Submodule.map jl (PP n)
  have (a : ℕ) (p : SM) (h : a ≠ 0 → p ∈ PP n) : (a*(a-1):ℝ) • p ∈ PP n := by
    by_cases k : a = 0
    --> k : a = 0
    · simp [k]
    --> k : ¬a = 0
    · exact Submodule.smul_mem _ _ (h k)
  refine Submodule.mem_map_of_mem (add_mem (add_mem ?_ ?_) ?_) <;> exact this _ _ fun _ => moP (by omega)
lemma eig {n h} (m : h ∈ PP (n+1)) (o : ∀ p ∈ PP n, inner ℝ (jl h) (jl p) = 0) : La h = lm n • jl h := by
  obtain ⟨p, hp, e⟩ := LaQ n m
  --> p : ↥SM;  hp : p ∈ ↑(PP n);  e : jl p = (lm n • jl - La) h
  obtain ⟨q, hq, f⟩ := LaP n hp
  --> q : ↥SM;  hq : q ∈ ↑(PP n);  f : jl q = La p
  change jl p = lm n • jl h-La h at e
  have : inner ℝ (jl p) (jl p) = 0 := by
    nth_rw 1 [e]; rw [inner_sub_left, real_inner_smul_left, o p hp, Las, ← f, real_inner_comm, o q hq]; /-> ⊢ lm n * 0 - 0 = 0 -/ simp
  rw [inner_self_eq_zero, e, sub_eq_zero] at this; /-> this : lm n • jl h = La h -/ exact this.symm
lemma poin0 (n) : ∀ f : SM, (∀ p ∈ PP 4, inner ℝ (jl f) (jl p) = 0) → ∀ p ∈ PP (4+n),
    20*(2*inner ℝ (jl f) (jl p)-inner ℝ (jl p) (jl p)) ≤ inner ℝ (La f) (jl f) := by
  induction n with
  | zero =>
    --> ⊢ ∀ (f : ↥SM), … → ∀ p ∈ PP (4 + 0), …
    intro f o p hp
    --> f : ↥SM;  o : ∀ p ∈ PP 4, inner ℝ (jl f) (jl p) = 0;  p : ↥SM;  hp : p ∈ PP (4 + 0)
    have : 0 ≤ inner ℝ (La f) (jl f) := by rw [Lai]; /-> ⊢ 0 ≤ ∑ k, inner ℝ (jl ((DD k) f)) (jl ((DD k) f)) -/ exact sum_nonneg fun _ _ => real_inner_self_nonneg
    linarith [o p hp, real_inner_self_nonneg (x := jl p)]
  | succ n ih =>
    --> ih : ∀ (f : ↥SM), (∀ p ∈ PP 4, inner ℝ (jl f) (jl p) = 0) → ∀ p ∈ PP (4 + n), 20 * (2 * inner ℝ (jl f) (jl p) - inner ℝ (jl p) (jl p)) ≤ inner ℝ (La f) (jl f)
    --> ⊢ ∀ (f : ↥SM), … → ∀ p ∈ PP (4 + (n + 1)), …
    intro f o p hp
    --> f : ↥SM;  o : ∀ p ∈ PP 4, inner ℝ (jl f) (jl p) = 0;  p : ↥SM;  hp : p ∈ PP (4 + (n + 1))
    have : CompleteSpace ((PP (4+n)).map jl) := FiniteDimensional.complete ℝ _
    obtain ⟨_, ⟨q, hq, rfl⟩, z, hz, e⟩ := ((PP (4+n)).map jl).exists_add_mem_mem_orthogonal (jl p)
    --> q : ↥SM;  hq : q ∈ ↑(PP (4 + n));  z : ↥(Lp ℝ 2 sig);  hz : z ∈ (Submodule.map jl (PP (4 + n)))ᗮ
    --> e : jl p = jl q + z
    obtain ⟨h, rfl⟩ : ∃ h, p = q+h := ⟨p-q, by abel⟩
    --> ⊢ 20 * (2 * inner ℝ (jl f) (jl (q + h)) - inner ℝ (jl (q + h)) (jl (q + h))) ≤ inner ℝ (La f) (jl f)
    obtain rfl : jl h = z := by simpa using e
    have oh (r) (hr : r ∈ PP (4+n)) : inner ℝ (jl h) (jl r) = 0 := by rw [real_inner_comm]; /-> ⊢ inner ℝ (jl r) (jl h) = 0 -/ exact hz _ ⟨r, hr, rfl⟩
    have E := eig (n := 4+n) ((Submodule.add_mem_iff_right _ (PPm (by omega) hq)).1 hp) oh
    --> E : La h = lm (4 + n) • jl h
    have a := ih f o q hq
    --> a : 20 * (2 * inner ℝ (jl f) (jl q) - inner ℝ (jl q) (jl q)) ≤ inner ℝ (La f) (jl f)
    have b := ih (f-h) (fun r hr => by rw [map_sub, inner_sub_left, o r hr, oh r (PPm (by omega) hr), sub_self]) q hq
    --> b : 20 * (2 * inner ℝ (jl (f - h)) (jl q) - inner ℝ (jl q) (jl q)) ≤ inner ℝ (La (f - h)) (jl (f - h))
    simp only [map_sub, map_add, inner_sub_left, inner_sub_right, inner_add_left, inner_add_right, Las f h, E, real_inner_smul_left, real_inner_comm (jl h) (jl q), oh q hq, real_inner_comm (jl f) (jl h)] at b ⊢
    --> b : 20 * (2 * (inner ℝ (jl f) (jl q) - 0) - inner ℝ (jl q) (jl q)) ≤ inner ℝ (La f) (jl f) - lm (4 + n) * inner ℝ (jl f) (jl h) - (lm (4 + n) * inner ℝ (jl f) (jl h) - lm (4 + n) * inner ℝ (jl h) (jl h))
    --> ⊢ 20 * (2 * (inner ℝ (jl f) (jl q) + inner ℝ (jl f) (jl h)) - (inner ℝ (jl q) (jl q) + 0 + (0 + inner ℝ (jl h) (jl h)))) ≤ inner ℝ (La f) (jl f)
    have l : 20 ≤ lm (4+n) := by unfold lm; push_cast; /-> ⊢ 20 ≤ (4 + ↑n) * (4 + ↑n + 1) -/ nlinarith [n.cast_nonneg (α := ℝ)]
    rcases le_total 0 (2*inner ℝ (jl f) (jl h)-inner ℝ (jl h) (jl h)) with k | k
    --> k : 0 ≤ 2 * inner ℝ (jl f) (jl h) - inner ℝ (jl h) (jl h)
    · linarith [mul_le_mul_of_nonneg_right l k]
    --> k : 2 * inner ℝ (jl f) (jl h) - inner ℝ (jl h) (jl h) ≤ 0
    · linarith
lemma poin1 (f : SM) (o : ∀ p ∈ PP 4, inner ℝ (jl f) (jl p) = 0) : 20*inner ℝ (jl f) (jl f) ≤ inner ℝ (La f) (jl f) := by
  let X (i : Fin 3) : C(Sp,ℝ) := ⟨fun w => w.1 i, by fun_prop⟩
  let A := (MvPolynomial.aeval (R := ℝ) X).range
  have d := ContinuousMap.continuousMap_mem_subalgebra_closure_of_separatesPoints A (fun x y n => by
    --> x y : ↑Sp;  n : x ≠ y  ⊢ ∃ f ∈ (fun f => ⇑f) '' ↑A, f x ≠ f y
    obtain ⟨i, h⟩ : ∃ i, x.1 i ≠ y.1 i := by contrapose! n; ext i; /-> n : ∀ (i : Fin 3), (↑x).ofLp i = (↑y).ofLp i;  i : Fin 3  ⊢ (↑x).ofLp i = (↑y).ofLp i -/ exact n i
    exact ⟨_, ⟨X i, ⟨.X i, by simp⟩, rfl⟩, h⟩) (jc f)
  --> d : jc f ∈ A.topologicalClosure
  have a (p : MvPolynomial (Fin 3) ℝ) : ∃ n, ∃ q ∈ PP (4+n), jc q = MvPolynomial.aeval X p := by
    induction p using MvPolynomial.induction_on' with
    | monomial u c =>
      --> u : Fin 3 →₀ ℕ;  c : ℝ
      --> ⊢ ∃ n, ∃ q ∈ PP (4 + n), jc q = (MvPolynomial.aeval X) ((MvPolynomial.monomial u) c)
      refine ⟨u 0+u 1+u 2, c • mo (u 0) (u 1) (u 2), Submodule.smul_mem _ _ (moP (by omega)), ?_⟩
      --> ⊢ jc (c • mo (u 0) (u 1) (u 2)) = (MvPolynomial.aeval X) ((MvPolynomial.monomial u) c)
      ext w; /-> w : ↑Sp  ⊢ (jc (c • mo (u 0) (u 1) (u 2))) w = ((MvPolynomial.aeval X) ((MvPolynomial.monomial u) c)) w -/ simp [MvPolynomial.aeval_monomial, Fin.prod_univ_three, jc, X, moe]
    | add p q a b =>
      --> q : MvPolynomial (Fin 3) ℝ;  a : ∃ n, ∃ q ∈ PP (4 + n), jc q = (MvPolynomial.aeval X) p
      --> b : ∃ n, ∃ q_1 ∈ PP (4 + n), jc q_1 = (MvPolynomial.aeval X) q
      --> ⊢ ∃ n, ∃ q_1 ∈ PP (4 + n), jc q_1 = (MvPolynomial.aeval X) (p + q)
      obtain ⟨n, a, h, e⟩ := a
      --> n : ℕ;  a : ↥SM;  h : a ∈ PP (4 + n);  e : jc a = (MvPolynomial.aeval X) p
      obtain ⟨m, b, k, f⟩ := b
      --> o : ∀ p ∈ PP 4, inner ℝ (jl f✝) (jl p) = 0;  d : jc f✝ ∈ A.topologicalClosure;  m : ℕ;  b : ↥SM
      --> k : b ∈ PP (4 + m);  f : jc b = (MvPolynomial.aeval X) q
      exact ⟨n+m, a+b, add_mem (PPm (by omega) h) (PPm (by omega) k), by simp [e, f]⟩
  have : 20*(2*inner ℝ (jl f) (jl f)-inner ℝ (jl f) (jl f)) ≤ inner ℝ (La f) (jl f) :=
    closure_minimal (s := (A : Set C(Sp,ℝ))) (t := {g | 20*(2*inner ℝ (jl f) (tl g)-inner ℝ (tl g) (tl g)) ≤ inner ℝ (La f) (jl f)}) (by
      --> ⊢ ↑A ⊆ {g | 20 * (2 * inner ℝ (jl f) (tl g) - inner ℝ (tl g) (tl g)) ≤ inner ℝ (La f) (jl f)}
      rintro g ⟨p, k⟩
      --> g : C(↑Sp, ℝ);  p : MvPolynomial (Fin 3) ℝ;  k : (MvPolynomial.aeval X).toRingHom p = g
      --> ⊢ g ∈ {g | 20 * (2 * inner ℝ (jl f) (tl g) - inner ℝ (tl g) (tl g)) ≤ inner ℝ (La f) (jl f)}
      obtain ⟨n, q, h, e⟩ := a p
      --> n : ℕ;  q : ↥SM;  h : q ∈ PP (4 + n);  e : jc q = (MvPolynomial.aeval X) p
      rw [← e.trans k]; exact poin0 n f o q h) (isClosed_le (by fun_prop) continuous_const) d
  linarith
def mq : ℕ → ℕ → ℕ → ℕ → ℚ
  | 0, _, _, _ => 1
  | n+1, a, b, c => if a+b+c = 0 then 1 else ((if a < 2 then 0 else a*(a-1)*mq n (a-2) b c)+(if b < 2 then 0 else b*(b-1)*mq n a (b-2) c)+(if c < 2 then 0 else c*(c-1)*mq n a b (c-2)))/((a+b+c)*(a+b+c+1))
lemma mqe (n) : ∀ a b c, a+b+c ≤ n → inner ℝ (jl (mo a b c)) (jl (mo 0 0 0)) = 4*π*mq n a b c := by
  have z (a b c) (h : a+b+c = 0) : inner ℝ (jl (mo a b c)) (jl (mo 0 0 0)) = 4*π*(1:ℚ) := by
    obtain ⟨rfl, rfl, rfl⟩ : a = 0 ∧ b = 0 ∧ c = 0 := by omega
    --> ⊢ inner ℝ (jl (mo 0 0 0)) (jl (mo 0 0 0)) = 4 * π * ↑1
    rw [← (jli _ _).e]; /-> ⊢ ∫ (x : ↑Sp), ↑(mo 0 0 0) ↑x * ↑(mo 0 0 0) ↑x ∂sig = 4 * π * ↑1 -/ simp [moe, sigu]
  induction n with
  --> ⊢ ∀ (a b c : ℕ), a + b + c ≤ 0 → inner ℝ (jl (mo a b c)) (jl (mo 0 0 0)) = 4 * π * ↑(mq 0 a b c)
  | zero => exact fun a b c h => z a b c (by omega)
  | succ n ih =>
    --> ih : ∀ (a b c : ℕ), a + b + c ≤ n → inner ℝ (jl (mo a b c)) (jl (mo 0 0 0)) = 4 * π * ↑(mq n a b c)
    --> ⊢ ∀ (a b c : ℕ), a + b + c ≤ n + 1 → inner ℝ (jl (mo a b c)) (jl (mo 0 0 0)) = 4 * π * ↑(mq (n + 1) a b c)
    intro a b c h
    --> a b c : ℕ;  h : a + b + c ≤ n + 1
    rw [mq]; by_cases k : a+b+c = 0
    --> k : a + b + c = 0
    --> ⊢ … = 4 * π * ↑(if a + b + c = 0 then 1 else (((if a < 2 then 0 else ↑a * (↑a - 1) * mq n (a - 2) b c) + if b < 2 then 0 else ↑b * (↑b - 1) * mq n a (b - 2) c) + if c < 2 then 0 else ↑c * (↑c - 1) * mq n a b (c - 2)) / ((↑a + ↑b + ↑c) * (↑a + ↑b + ↑c + 1)))
    · rw [if_pos k, z a b c k]
    --> k : ¬a + b + c = 0
    --> ⊢ … = 4 * π * ↑(if a + b + c = 0 then 1 else (((if a < 2 then 0 else ↑a * (↑a - 1) * mq n (a - 2) b c) + if b < 2 then 0 else ↑b * (↑b - 1) * mq n a (b - 2) c) + if c < 2 then 0 else ↑c * (↑c - 1) * mq n a b (c - 2)) / ((↑a + ↑b + ↑c) * (↑a + ↑b + ↑c + 1)))
    have e := Las (mo a b c) (mo 0 0 0)
    --> e : inner ℝ (La (mo a b c)) (jl (mo 0 0 0)) = inner ℝ (La (mo 0 0 0)) (jl (mo a b c))
    rw [show La (mo 0 0 0) = 0 by simp [Lmo, lm], Lmo] at e
    --> e : inner ℝ (lm (a + b + c) • jl (mo a b c) - jl ((↑a * (↑a - 1)) • mo (a - 2) b c + (↑b * (↑b - 1)) • mo a (b - 2) c + (↑c * (↑c - 1)) • mo a b (c - 2))) (jl (mo 0 0 0)) = inner ℝ 0 (jl (mo a b c))
    simp only [map_add, map_smul, inner_sub_left, inner_add_left, real_inner_smul_left, inner_zero_left] at e
    --> e : lm (a + b + c) * inner ℝ (jl (mo a b c)) (jl (mo 0 0 0)) - (↑a * (↑a - 1) * inner ℝ (jl (mo (a - 2) b c)) (jl (mo 0 0 0)) + ↑b * (↑b - 1) * inner ℝ (jl (mo a (b - 2) c)) (jl (mo 0 0 0)) + ↑c * (↑c - 1) * inner ℝ (jl (mo a b (c - 2))) (jl (mo 0 0 0))) = 0
    have t (a : ℕ) (x : ℝ) (q : ℚ) (h : 2 ≤ a → x = 4*π*q) : a*(a-1)*x = 4*π*(if a < 2 then 0 else a*(a-1)*q : ℚ) := by
      split_ifs with k
      --> k : a < 2  ⊢ ↑a * (↑a - 1) * x = 4 * π * ↑0
      · interval_cases a <;> simp
      --> k : ¬a < 2  ⊢ ↑a * (↑a - 1) * x = 4 * π * ↑(↑a * (↑a - 1) * q)
      · rw [h (by omega)]; push_cast; /-> ⊢ ↑a * (↑a - 1) * (4 * π * ↑q) = 4 * π * (↑a * (↑a - 1) * ↑q) -/ ring
    rw [t a _ _ fun _ => ih (a-2) b c (by omega), t b _ _ fun _ => ih a (b-2) c (by omega), t c _ _ fun _ => ih a b (c-2) (by omega), lm] at e
    --> e : ↑(a + b + c) * (↑(a + b + c) + 1) * … - (4 * π * ↑(if a < 2 then 0 else ↑a * (↑a - 1) * mq n (a - 2) b c) + 4 * π * ↑(if b < 2 then 0 else ↑b * (↑b - 1) * mq n a (b - 2) c) + 4 * π * ↑(if c < 2 then 0 else ↑c * (↑c - 1) * mq n a b (c - 2))) = 0
    have : (0:ℝ) < a+b+c := by norm_cast; /-> ⊢ 0 < a + b + c -/ omega
    rw [if_neg k]; push_cast at e ⊢; rw [← mul_div_assoc, eq_div_iff (by positivity)]; /-> e : (↑a + ↑b + ↑c) * (↑a + ↑b + ↑c + 1) * … - … = 0  ⊢ … * … = 4 * π * (↑(if a < 2 then 0 else ↑a * (↑a - 1) * mq n (a - 2) b c) + ↑(if b < 2 then 0 else ↑b * (↑b - 1) * mq n a (b - 2) c) + ↑(if c < 2 then 0 else ↑c * (↑c - 1) * mq n a b (c - 2))) -/ linarith
abbrev Pl := List (ℚ × ℕ × ℕ × ℕ)
def pe (p : Pl) : SM := (p.map fun t => (t.1:ℝ) • mo t.2.1 t.2.2.1 t.2.2.2).sum
def mq' (a b c) := mq (a+b+c) a b c
def pd (p q : Pl) : ℚ := (p.map fun s => (q.map fun t => s.1*t.1*mq' (s.2.1+t.2.1) (s.2.2.1+t.2.2.1) (s.2.2.2+t.2.2.2)).sum).sum
lemma pde (p q) : inner ℝ (jl (pe p)) (jl (pe q)) = 4*π*pd p q := by
  have m (a b c d e f) : inner ℝ (jl (mo a b c)) (jl (mo d e f)) = 4*π*mq' (a+d) (b+e) (c+f) := by
    rw [mq', ← mqe _ _ _ _ le_rfl, ← (jli _ _).e, ← (jli _ _).e]; congr 1; ext w; simp only [moe]; /-> w : ↑Sp  ⊢ (↑w).ofLp 0 ^ a * (↑w).ofLp 1 ^ b * (↑w).ofLp 2 ^ c * ((↑w).ofLp 0 ^ d * (↑w).ofLp 1 ^ e * (↑w).ofLp 2 ^ f) = (↑w).ofLp 0 ^ (a + d) * (↑w).ofLp 1 ^ (b + e) * (↑w).ofLp 2 ^ (c + f) * ((↑w).ofLp 0 ^ 0 * (↑w).ofLp 1 ^ 0 * (↑w).ofLp 2 ^ 0) -/ ring
  unfold pe pd
  --> ⊢ inner ℝ (jl (List.map (fun t => ↑t.1 • mo t.2.1 t.2.2.1 t.2.2.2) p).sum) (jl (List.map (fun t => ↑t.1 • mo t.2.1 t.2.2.1 t.2.2.2) q).sum) = 4 * π * ↑(List.map (fun s => (List.map (fun t => s.1 * t.1 * mq' (s.2.1 + t.2.1) (s.2.2.1 + t.2.2.1) (s.2.2.2 + t.2.2.2)) q).sum) p).sum
  induction p with
  --> ⊢ inner ℝ (jl (List.map … []).sum) … = 4 * π * ↑(List.map … []).sum
  | nil => simp
  | cons s p ih =>
    --> s : ℚ × ℕ × ℕ × ℕ;  p : List (ℚ × ℕ × ℕ × ℕ)
    --> ih : inner ℝ (jl (List.map (fun t => ↑t.1 • mo t.2.1 t.2.2.1 t.2.2.2) p).sum) (jl (List.map (fun t => ↑t.1 • mo t.2.1 t.2.2.1 t.2.2.2) q).sum) = 4 * π * ↑(List.map (fun s => (List.map (fun t => s.1 * t.1 * mq' (s.2.1 + t.2.1) (s.2.2.1 + t.2.2.1) (s.2.2.2 + t.2.2.2)) q).sum) p).sum
    --> ⊢ inner ℝ (jl (List.map … (s :: p)).sum) … = 4 * π * ↑(List.map … (s :: p)).sum
    simp only [List.map_cons, List.sum_cons, map_add, inner_add_left, ih, Rat.cast_add, mul_add]; congr 1; clear ih
    --> ⊢ inner ℝ (jl (↑s.1 • mo s.2.1 s.2.2.1 s.2.2.2)) … = 4 * π * ↑…
    induction q with
    --> ⊢ inner ℝ … (jl (List.map … []).sum) = 4 * π * ↑(List.map … []).sum
    | nil => simp
    | cons t q ih =>
      --> t : ℚ × ℕ × ℕ × ℕ;  q : List (ℚ × ℕ × ℕ × ℕ)
      --> ih : inner ℝ (jl (↑s.1 • mo s.2.1 s.2.2.1 s.2.2.2)) … = 4 * π * ↑…
      --> ⊢ inner ℝ … (jl (List.map … (t :: q)).sum) = 4 * π * ↑(List.map … (t :: q)).sum
      simp only [List.map_cons, List.sum_cons, map_add, inner_add_right, ih, Rat.cast_add, mul_add]
      --> ⊢ inner ℝ … (jl (↑t.1 • mo t.2.1 t.2.2.1 t.2.2.2)) + 4 * π * ↑(List.map … q).sum = 4 * π * ↑(s.1 * t.1 * mq' (s.2.1 + t.2.1) (s.2.2.1 + t.2.2.1) (s.2.2.2 + t.2.2.2)) + 4 * π * ↑(List.map (fun t => s.1 * t.1 * mq' (s.2.1 + t.2.1) (s.2.2.1 + t.2.2.1) (s.2.2.2 + t.2.2.2)) q).sum
      simp only [map_smul, real_inner_smul_left, real_inner_smul_right, m, Rat.cast_mul]; /-> ⊢ ↑t.1 * (↑s.1 * (4 * π * ↑(mq' (s.2.1 + t.2.1) (s.2.2.1 + t.2.2.1) (s.2.2.2 + t.2.2.2)))) + … = 4 * π * (↑s.1 * ↑t.1 * ↑(mq' (s.2.1 + t.2.1) (s.2.2.1 + t.2.2.1) (s.2.2.2 + t.2.2.2))) + … -/ ring
def yp : Fin 16 → Pl := ![[(1,0,0,0)],[(1,1,0,0)],[(1,0,1,0)],[(1,0,0,1)],[(1,1,1,0)],[(1,1,0,1)],[(1,0,1,1)],[(1,2,0,0),(-1,0,2,0)],[(2,0,0,2),(-1,2,0,0),(-1,0,2,0)],
  [(3,2,1,0),(-1,0,3,0)],[(3,1,2,0),(-1,3,0,0)],[(1,1,1,1)],[(1,2,0,1),(-1,0,2,1)],[(4,0,1,2),(-1,2,1,0),(-1,0,3,0)],[(4,1,0,2),(-1,3,0,0),(-1,1,2,0)],[(2,0,0,3),(-3,2,0,1),(-3,0,2,1)]]
def yw : Fin 16 → ℚ := ![1,3,3,3,15,15,15,15/4,5/4,35/8,35/8,105,105/4,21/8,21/8,7/4]
def dg : Fin 16 → ℕ := ![0,1,1,1,2,2,2,2,2,3,3,3,3,3,3,3]
lemma dg4 : ∀ m, dg m < 4 := by decide
def yc (m : Fin 16) := √(yw m/(4*π))
lemma yc2 (m) : yc m^2 = yw m/(4*π) := sq_sqrt (by have := (by decide +kernel : ∀ m, 0 ≤ yw m) m; /-> this : 0 ≤ yw m  ⊢ 0 ≤ ↑(yw m) / (4 * π) -/ positivity)
def YS (m : Fin 16) : SM := yc m • pe (yp m)
def YY (m : Fin 16) : Space → ℝ := (YS m).1
lemma Yon : Orthonormal ℝ fun m => jl (YS m) := by
  rw [orthonormal_iff_ite]; intro m n
  --> m n : Fin 16  ⊢ inner ℝ (jl (YS m)) (jl (YS n)) = if m = n then 1 else 0
  have := (by decide +kernel : ∀ m n, if m = n then yw n*pd (yp n) (yp n) = 1 else pd (yp m) (yp n) = 0) m n
  --> this : if m = n then yw n * pd (yp n) (yp n) = 1 else pd (yp m) (yp n) = 0
  simp only [YS, map_smul, real_inner_smul_left, real_inner_smul_right, pde]
  --> ⊢ yc n * (yc m * (4 * π * ↑(pd (yp m) (yp n)))) = if m = n then 1 else 0
  split_ifs at this ⊢ with h
  --> h : m = n;  this : yw n * pd (yp n) (yp n) = 1  ⊢ yc n * (yc m * (4 * π * ↑(pd (yp m) (yp n)))) = 1
  · rw [h, ← mul_assoc, ← sq, yc2]; field_simp; /-> ⊢ ↑(yw n) * ↑(pd (yp n) (yp n)) = 1 -/ exact_mod_cast this
  --> h : ¬m = n;  this : pd (yp m) (yp n) = 0  ⊢ yc n * (yc m * (4 * π * ↑(pd (yp m) (yp n)))) = 0
  · simp [this]
lemma PPo {n} {v} (h : ∀ a b c, a+b+c < n → inner ℝ v (jl (pe [(1,a,b,c)])) = 0) : ∀ p ∈ PP n, inner ℝ v (jl p) = 0 :=
  fun _ hp => PPle (Q := LinearMap.ker ((innerSL ℝ v).toLinearMap ∘ₗ jl)) (fun a b c k => by simpa [pe] using h a b c k) hp
lemma Yeig (m) : La (YS m) = lm (dg m) • jl (YS m) := by
  refine eig (Submodule.smul_mem _ _ (list_sum_mem ?_)) (PPo fun a b c h => ?_)
  --> ⊢ ∀ x ∈ List.map (fun t => ↑t.1 • mo t.2.1 t.2.2.1 t.2.2.2) (yp m), x ∈ PP (dg m + 1)
  · rw [List.forall_mem_map]
    --> ⊢ ∀ j ∈ yp m, ↑j.1 • mo j.2.1 j.2.2.1 j.2.2.2 ∈ PP (dg m + 1)
    exact fun t h => Submodule.smul_mem _ _ (moP ((by decide +kernel : ∀ m, ∀ t ∈ yp m, t.2.1+t.2.2.1+t.2.2.2 < dg m+1) m t h))
  --> a b c : ℕ;  h : a + b + c < dg m  ⊢ inner ℝ (jl (YS m)) (jl (pe [(1, a, b, c)])) = 0
  · have := dg4 m
    --> this : dg m < 4
    have := (by decide +kernel : ∀ m, ∀ a b c : Fin 4, a.1+b+c < dg m → pd (yp m) [(1,a,b,c)] = 0) m ⟨a, by omega⟩ ⟨b, by omega⟩ ⟨c, by omega⟩ h
    --> this : pd (yp m) [(1, ↑⟨a, ⋯⟩, ↑⟨b, ⋯⟩, ↑⟨c, ⋯⟩)] = 0
    rw [YS, map_smul, real_inner_smul_left, pde, this]; /-> ⊢ yc m * (4 * π * ↑0) = 0 -/ simp
def pj (v : Lp ℝ 2 sig) : SM := ∑ m, inner ℝ v (jl (YS m)) • YS m
lemma pji (u v) : inner ℝ u (jl (pj v)) = ∑ m, inner ℝ v (jl (YS m))*inner ℝ u (jl (YS m)) := by
  simp only [pj, map_sum, map_smul, inner_sum, real_inner_smul_right]
lemma pjo (v m) : inner ℝ (v-jl (pj v)) (jl (YS m)) = 0 := by
  simp only [inner_sub_left, pj, map_sum, map_smul, Yon.inner_left_fintype]; /-> ⊢ inner ℝ v (jl (YS m)) - (starRingEnd ℝ) (inner ℝ v (jl (YS m))) = 0 -/ simp
lemma pjn (v) : inner ℝ (v-jl (pj v)) (v-jl (pj v)) = inner ℝ v v-∑ m, inner ℝ v (jl (YS m))^2 := by
  rw [inner_sub_right, pji]; simp only [pjo]; rw [real_inner_comm, inner_sub_right, pji]; /-> ⊢ inner ℝ v v - ∑ m, inner ℝ v (jl (YS m)) * inner ℝ v (jl (YS m)) - ∑ x, inner ℝ v (jl (YS x)) * 0 = … -/ simp [sq]
lemma poin2 (f : SM) : 20*inner ℝ (jl f) (jl f)+∑ m, (lm (dg m)-20)*inner ℝ (jl f) (jl (YS m))^2 ≤ inner ℝ (La f) (jl f) := by
  have := poin1 (f-pj (jl f)) (PPo fun a b c h => by
    --> a b c : ℕ;  h : a + b + c < 4  ⊢ inner ℝ (jl (f - pj (jl f))) (jl (pe [(1, a, b, c)])) = 0
    have d := (by decide +kernel : ∀ a b c : Fin 4, a.1+b+c < 4 → pd [(1,a,b,c)] [(1,a,b,c)] = ∑ m, yw m*pd [(1,a,b,c)] (yp m)^2) ⟨a, by omega⟩ ⟨b, by omega⟩ ⟨c, by omega⟩ h
    --> d : pd [(1, ↑⟨a, ⋯⟩, ↑⟨b, ⋯⟩, ↑⟨c, ⋯⟩)] [(1, ↑⟨a, ⋯⟩, ↑⟨b, ⋯⟩, ↑⟨c, ⋯⟩)] = ∑ m, yw m * pd [(1, ↑⟨a, ⋯⟩, ↑⟨b, ⋯⟩, ↑⟨c, ⋯⟩)] (yp m) ^ 2
    dsimp only at d
    --> d : pd [(1, a, b, c)] [(1, a, b, c)] = ∑ m, yw m * pd [(1, a, b, c)] (yp m) ^ 2
    generalize ([(1,a,b,c)] : Pl) = p at *
    --> p : List (ℚ × ℕ × ℕ × ℕ);  d : pd p p = ∑ m, yw m * pd p (yp m) ^ 2
    --> ⊢ inner ℝ (jl (f - pj (jl f))) (jl (pe p)) = 0
    have : jl (pe p) = jl (pj (jl (pe p))) := by
      rw [← sub_eq_zero, ← inner_self_eq_zero (𝕜 := ℝ), pjn, pde, d, sub_eq_zero]; push_cast; rw [mul_sum]
      --> ⊢ ∑ i, 4 * π * (↑(yw i) * ↑(pd p (yp i)) ^ 2) = ∑ m, inner ℝ (jl (pe p)) (jl (YS m)) ^ 2
      refine sum_congr rfl fun m _ => ?_
      --> m : Fin 16;  x✝ : m ∈ univ
      --> ⊢ 4 * π * (↑(yw m) * ↑(pd p (yp m)) ^ 2) = inner ℝ (jl (pe p)) (jl (YS m)) ^ 2
      rw [YS, map_smul, real_inner_smul_right, pde, mul_pow, yc2]; /-> ⊢ 4 * π * (↑(yw m) * ↑(pd p (yp m)) ^ 2) = ↑(yw m) / (4 * π) * (4 * π * ↑(pd p (yp m))) ^ 2 -/ field_simp
    rw [this, pji, map_sub]; /-> ⊢ ∑ m, inner ℝ (jl (pe p)) (jl (YS m)) * inner ℝ (jl f - jl (pj (jl f))) (jl (YS m)) = 0 -/ simp [pjo])
  --> this : 20 * inner ℝ (jl (f - pj (jl f))) (jl (f - pj (jl f))) ≤ inner ℝ (La (f - pj (jl f))) (jl (f - pj (jl f)))
  rw [map_sub jl, pjn, inner_sub_right, pji, Las _ f] at this
  --> this : 20 * (inner ℝ (jl f) (jl f) - ∑ m, inner ℝ (jl f) (jl (YS m)) ^ 2) ≤ inner ℝ (La f) (jl (f - pj (jl f))) - ∑ m, inner ℝ (jl f) (jl (YS m)) * inner ℝ (La (f - pj (jl f))) (jl (YS m))
  simp only [Las _ (YS _), Yeig, real_inner_smul_left, map_sub jl, real_inner_comm (_-_) (jl (YS _)), pjo] at this
  --> this : … ≤ inner ℝ (La f) (jl f - jl (pj (jl f))) - ∑ x, inner ℝ (jl f) (jl (YS x)) * (lm (dg x) * 0)
  rw [inner_sub_right, pji] at this
  --> this : … ≤ inner ℝ (La f) (jl f) - ∑ m, inner ℝ (jl f) (jl (YS m)) * inner ℝ (La f) (jl (YS m)) - …
  simp only [Las f (YS _), Yeig, real_inner_smul_left, real_inner_comm (jl f) (jl (YS _)), mul_zero, sum_const_zero, mul_left_comm _ (lm _), ← sq] at this
  --> this : … ≤ inner ℝ (La f) (jl f) - ∑ x, lm (dg x) * inner ℝ (jl f) (jl (YS x)) ^ 2 - 0
  simp only [sub_mul, sum_sub_distrib, ← mul_sum]; /-> ⊢ 20 * inner ℝ (jl f) (jl f) + (∑ x, lm (dg x) * inner ℝ (jl f) (jl (YS x)) ^ 2 - 20 * ∑ i, inner ℝ (jl f) (jl (YS i)) ^ 2) ≤ inner ℝ (La f) (jl f) -/ linarith
@[fun_prop] lemma YYc (m) : Continuous (YY m) := (smc _).continuous
lemma YYo (m n) : HI sig (fun w => YY m w.1*YY n w.1) (if m = n then 1 else 0) := (jli (YS m) (YS n)).cg (fun _ => rfl) (orthonormal_iff_ite.1 Yon m n)
lemma poin {f : Space → ℝ} (h : ContDiff ℝ (⊤ : ℕ∞) f) : ∃ e, HI sig (fun w => ∑ k, fderiv ℝ f w.1 (JJ k w.1)^2) e ∧
    20*(∫ w, f w.1^2 ∂sig)+∑ m, (lm (dg m)-20)*(∫ w, f w.1*YY m w.1 ∂sig)^2 ≤ e ∧ ∀ g : Fin 16 → ℝ,
    HI sig (fun w => ∑ k, (fderiv ℝ f w.1 (JJ k w.1)-∑ m, g m*fderiv ℝ (YY m) w.1 (JJ k w.1))^2) (e+∑ m, lm (dg m)*(g m^2-2*g m*∫ w, f w.1*YY m w.1 ∂sig)) := by
  have a (f : SM) : HI sig (fun w => ∑ k, (DD k f).1 w.1^2) (inner ℝ (La f) (jl f)) := by
    simp only [Lai, sq]; /-> ⊢ HI sig (fun w => ∑ x, ↑((DD x) f) ↑w * ↑((DD x) f) ↑w) (∑ k, inner ℝ (jl ((DD k) f)) (jl ((DD k) f))) -/ exact HI.sum _ fun k _ => jli _ _
  let F : SM := ⟨f, h⟩
  have u (m) : ∫ w, f w.1*YY m w.1 ∂sig = _ := (jli F (YS m)).e
  --> u : ∀ (m : Fin 16), ∫ (w : ↑Sp), f ↑w * YY m ↑w ∂sig = inner ℝ (jl F) (jl (YS m))
  simp only [u]
  --> ⊢ ∃ e, … ∧ 20 * ∫ (w : ↑Sp), f ↑w ^ 2 ∂sig + ∑ x, (lm (dg x) - 20) * inner ℝ (jl F) (jl (YS x)) ^ 2 ≤ e ∧ ∀ (g : Fin 16 → ℝ), HI sig … (e + ∑ x, lm (dg x) * (g x ^ 2 - 2 * g x * inner ℝ (jl F) (jl (YS x))))
  refine ⟨_, a F, ?_, fun g => (a (F-∑ m, g m • YS m)).cg (fun w => ?_) ?_⟩
  --> ⊢ … ≤ inner ℝ (La F) (jl F)
  · have := poin2 F
    --> this : 20 * inner ℝ (jl F) (jl F) + ∑ m, (lm (dg m) - 20) * inner ℝ (jl F) (jl (YS m)) ^ 2 ≤ inner ℝ (La F) (jl F)
    rw [← (jli F F).e] at this; /-> this : 20 * ∫ (x : ↑Sp), ↑F ↑x * ↑F ↑x ∂sig + … ≤ inner ℝ (La F) (jl F) -/ simpa only [sq] using this
  --> g : Fin 16 → ℝ;  w : ↑Sp  ⊢ ∑ k, ↑((DD k) (F - ∑ m, g m • YS m)) ↑w ^ 2 = …
  · simp [map_sub, map_sum, DDe, YY, F]
  --> g : Fin 16 → ℝ
  --> ⊢ inner ℝ (La (F - ∑ m, g m • YS m)) (jl (F - ∑ m, g m • YS m)) = inner ℝ (La F) (jl F) + …
  · simp only [map_sub, map_sum, map_smul, inner_sub_left, inner_sub_right, inner_sum, sum_inner, real_inner_smul_left, real_inner_smul_right, Las F (YS _), Yeig, orthonormal_iff_ite.1 Yon, real_inner_comm (jl F) (jl (YS _)), mul_ite, mul_zero, sum_ite_eq', mem_univ, if_true]
    --> ⊢ inner ℝ (La F) (jl F) - ∑ x, g x * (lm (dg x) * inner ℝ (jl F) (jl (YS x))) - ∑ x, (g x * (lm (dg x) * inner ℝ (jl F) (jl (YS x))) - g x * (g x * (lm (dg x) * 1))) = …
    rw [sub_sub, sub_eq_add_neg, ← sum_add_distrib, ← sum_neg_distrib]; congr 1; /-> ⊢ ∑ x, -(… + …) = … -/ exact sum_congr rfl fun m _ => by ring
lemma bess {f : Sp → ℝ} (h : Continuous f) (g : Fin 16 → ℝ) :
    HI sig (fun w => (f w-∑ m, g m*YY m w.1)^2) ((∫ w, f w^2 ∂sig)+∑ m, (g m^2-2*g m*∫ w, f w*YY m w.1 ∂sig)) := by
  refine ((spi (f := fun w => f w^2) (by fun_prop)).add (HI.sum univ fun m _ => ((HI.sum univ fun n _ => (YYo n m).mul (g n)).mul (g m)).sub ((spi (f := fun w => f w*YY m w.1) (by fun_prop)).mul (2*g m)))).cg (fun w => ?_) (by simp [sq])
  --> w : ↑Sp
  --> ⊢ f w ^ 2 + ∑ i, (g i * ∑ i_1, g i_1 * (YY i_1 ↑w * YY i ↑w) - 2 * g i * (f w * YY i ↑w)) = (f w - ∑ m, g m * YY m ↑w) ^ 2
  simp only [← mul_assoc, ← sum_mul]
  --> ⊢ f w ^ 2 + ∑ x, ((g x * ∑ i, g i * YY i ↑w) * YY x ↑w - 2 * g x * f w * YY x ↑w) = (f w - ∑ m, g m * YY m ↑w) ^ 2
  have (s : ℝ) (m) : g m*(s*YY m w.1)-2*g m*f w*YY m w.1 = (s-2*f w)*(g m*YY m w.1) := by ring
  simp only [← mul_assoc (g _)] at this
  --> this : ∀ (s : ℝ) (m : Fin 16), g m * s * YY m ↑w - 2 * g m * f w * YY m ↑w = (s - 2 * f w) * (g m * YY m ↑w)
  simp only [this, ← mul_sum]; /-> ⊢ f w ^ 2 + (∑ i, g i * YY i ↑w - 2 * f w) * ∑ i, g i * YY i ↑w = (f w - ∑ i, g i * YY i ↑w) ^ 2 -/ ring
lemma Yadd (w : Sp) (f : ℕ → ℝ) : ∑ m, f (dg m)*YY m w.1^2 = ∑ l ∈ range 4, (2*(l:ℝ)+1)/(4*π)*f l := by
  trans ∑ l ∈ range 4, (2*(l:ℝ)+1)/(4*π)*f l*(w.1 0^2+w.1 1^2+w.1 2^2)^l
  --> ⊢ ∑ m, f (dg m) * YY m ↑w ^ 2 = ∑ l ∈ range 4, (2 * ↑l + 1) / (4 * π) * f l * ((↑w).ofLp 0 ^ 2 + (↑w).ofLp 1 ^ 2 + (↑w).ofLp 2 ^ 2) ^ l
  · have (m : Fin 16) : YY m w.1 = yc m*(pe (yp m)).1 w.1 := rfl
    simp only [this, mul_pow, yc2]
    --> ⊢ ∑ x, f (dg x) * (↑(yw x) / (4 * π) * ↑(pe (yp x)) ↑w ^ 2) = ∑ x ∈ range 4, (2 * ↑x + 1) / (4 * π) * f x * … ^ x
    simp [Fin.sum_univ_succ, sum_range_succ, dg, yw, yp, pe, moe]; ring
  --> ⊢ ∑ l ∈ range 4, (2 * ↑l + 1) / (4 * π) * f l * ((↑w).ofLp 0 ^ 2 + (↑w).ofLp 1 ^ 2 + (↑w).ofLp 2 ^ 2) ^ l = …
  · simp [sp1]

end SS
section SR
open Numerics
def LB (a b : ℝ) (f : ℝ → ℝ) (v : ℝ) := ∃ m, HI (volume.restrict (Set.Ioc a b)) m v ∧ ∀ᵐ r, r ∈ Set.Ioc a b → m r ≤ f r
lemma LB.of {a b v : ℝ} {f m : ℝ → ℝ} (i : HI (volume.restrict (Set.Ioc a b)) m v) (l : ∀ r ∈ Set.Ioo a b, m r ≤ f r) : LB a b f v :=
  ⟨m, i, (volume.ae_ne b).mono fun r n h => l r ⟨h.1, h.2.lt_of_ne n⟩⟩
lemma HI.ae {α : Type} [MeasurableSpace α] {μ : Measure α} {f g : α → ℝ} {a} (h : HI μ f a) (k : ∀ᵐ x ∂μ, f x = g x) : HI μ g a :=
  ⟨h.i.congr k, (integral_congr_ae k).symm.trans h.e⟩
lemma LB.tr {a b c u v f} (h : LB a b f u) (k : LB b c f v) (p : a ≤ b) (q : b ≤ c) : LB a c f (u+v) := by
  obtain ⟨m, i, h⟩ := h
  --> m : ℝ → ℝ;  i : HI (volume.restrict (Set.Ioc a b)) m u;  h : ∀ᵐ (r : ℝ), r ∈ Set.Ioc a b → m r ≤ f r
  obtain ⟨n, j, k⟩ := k
  --> n : ℝ → ℝ;  j : HI (volume.restrict (Set.Ioc b c)) n v;  k : ∀ᵐ (r : ℝ), r ∈ Set.Ioc b c → n r ≤ f r
  let g (r) := if r ≤ b then m r else n r
  have i := i.ae (g := g) (ae_restrict_of_forall_mem measurableSet_Ioc fun r h => (if_pos h.2).symm)
  --> i : HI (volume.restrict (Set.Ioc a b)) g u
  have j := j.ae (g := g) (ae_restrict_of_forall_mem measurableSet_Ioc fun r h => (if_neg h.1.not_ge).symm)
  --> j : HI (volume.restrict (Set.Ioc b c)) g v
  refine ⟨g, ?_, ?_⟩
  --> ⊢ HI (volume.restrict (Set.Ioc a c)) g (u + v)
  · rw [← Set.Ioc_union_Ioc_eq_Ioc p q]
    --> ⊢ HI (volume.restrict (Set.Ioc a b ∪ Set.Ioc b c)) g (u + v)
    exact ⟨IntegrableOn.union i.i j.i, by rw [setIntegral_union (Set.Ioc_disjoint_Ioc_of_le le_rfl) measurableSet_Ioc i.i j.i, i.e, j.e]⟩
  --> ⊢ ∀ᵐ (r : ℝ), r ∈ Set.Ioc a c → g r ≤ f r
  · filter_upwards [h, k] with r h k m
    --> i✝ : HI (volume.restrict (Set.Ioc a b)) m✝ u;  h✝ : ∀ᵐ (r : ℝ), r ∈ Set.Ioc a b → m✝ r ≤ f r;  r : ℝ
    --> h : r ∈ Set.Ioc a b → m✝ r ≤ f r;  k : r ∈ Set.Ioc b c → n r ≤ f r;  m : r ∈ Set.Ioc a c
    unfold g; split_ifs with l
    --> l : r ≤ b  ⊢ m✝ r ≤ f r
    exacts [h ⟨m.1, l⟩, k ⟨not_le.1 l, m.2⟩]
lemma ftc {a b : ℝ} {f g : ℝ → ℝ} (h : a ≤ b) (d : ∀ r ∈ Set.Icc a b, HasDerivAt f (g r) r) (c : ContinuousOn g (Set.Icc a b)) : HI (volume.restrict (Set.Ioc a b)) g (f b-f a) := by
  have i := c.intervalIntegrable_of_Icc (μ := volume) h
  --> i : IntervalIntegrable g volume a b
  exact ⟨i.1, by rw [← intervalIntegral.integral_of_le h, intervalIntegral.integral_eq_sub_of_hasDerivAt (by rwa [Set.uIcc_of_le h]) i]⟩
lemma ivi {a b : ℝ} {g : ℝ → ℝ} (h : a ≤ b) (c : Continuous g) : HI (volume.restrict (Set.Ioc a b)) g (∫ r in a..b, g r) :=
  ⟨(c.intervalIntegrable a b).1, (intervalIntegral.integral_of_le h).symm⟩
lemma cover (g : ℕ → ℝ) (n) {r} (a : g 0 ≤ r) (b : r < g n) : ∃ i < n, g i ≤ r ∧ r < g (i+1) := by
  induction n with
  | zero => linarith
  | succ n ih =>
    rcases le_or_gt (g n) r with h | h
    · exact ⟨n, by omega, h, b⟩
    · obtain ⟨i, p, q⟩ := ih h; exact ⟨i, by omega, q⟩
lemma rrm (F : Facts) {i j} (h : i ≤ j) (k : j ≤ 1400) : rr i ≤ rr j := …  -- left out, as it's much like another proof
lemma rrp (F : Facts) {j} (k : j ≤ 1400) : 0 < rr j := F.a3.1.trans_le (rrm F j.zero_le k)
lemma Facts.p (F : Facts) (i) (h : i < 15 := by omega) : 0 < par i := F.a0 i h
lemma Facts.g (F : Facts) {f k} (m : k ∈ range (gn f)) (h : f < 5 := by omega) : 0 ≤ gc f k ∧ 0 < gt f k := F.a1 f h k (mem_range.1 m)
lemma sbc (F : Facts) {c r} (h : c < 1400) (a : rr c ≤ r) (b : r < rr (c+1)) : ∃ j < 64, 0 < sb c j ∧ sb c j ≤ r ∧ r ≤ sb c (j+1) := by
  obtain ⟨j, p, q, s⟩ := cover (sb c) 64 (r := r) (by simpa [sb]) (by simpa [sb, hh])
  --> j : ℕ;  p : j < 64;  q : sb c j ≤ r;  s : r < sb c (j + 1)
  have := rrp F h.le; have := F.a2 c h
  --> this✝ : 0 < rr c;  this : 0 < hh c
  exact ⟨j, p, by unfold sb; positivity, q, s.le⟩
lemma kkK {t : ℝ} (h : 0 < t) (r : ℝ) : kk t r = KK t r := k2K h r
lemma mfe (F : Facts) {t} (h : 0 < t) (r) : mf t r = ∑ k ∈ range (gn 0), gc 0 k*KK (t+gt 0 k) r :=
  sum_congr rfl fun k m => by rw [kkK (add_pos h (F.g m).2)]
lemma mf0 (F : Facts) {t} (h : 0 < t) (r) : 0 ≤ mf t r := by
  rw [mfe F h]; /-> ⊢ 0 ≤ ∑ k ∈ range (gn 0), gc 0 k * KK (t + gt 0 k) r -/ exact sum_nonneg fun k m => mul_nonneg (F.g m).1 (KK0 _ _)
lemma mfa (F : Facts) {t r s} (h : 0 < t) (a : 0 ≤ r) (b : r ≤ s) : mf t s ≤ mf t r := by
  simp only [mfe F h]; /-> ⊢ ∑ k ∈ range (gn 0), gc 0 k * KK (t + gt 0 k) s ≤ ∑ k ∈ range (gn 0), gc 0 k * KK (t + gt 0 k) r -/ exact sum_le_sum fun k m => mul_le_mul_of_nonneg_left (KKanti (add_pos h (F.g m).2) a b) (F.g m).1
def WW (r : ℝ) := par 4-par 5-5/r+mf (par 0) r
lemma w0le (F : Facts) {c j r} (p : 0 < sb c j) (a : sb c j ≤ r) (b : r ≤ sb c (j+1)) : w0 c j ≤ WW r := by
  have := mfa F (F.p 0) (p.le.trans a) b
  --> this : mf (par 0) (sb c (j + 1)) ≤ mf (par 0) r
  unfold w0 WW; /-> ⊢ par 4 - par 5 - 5 / sb c j + mf (par 0) (sb c (j + 1)) ≤ par 4 - par 5 - 5 / r + mf (par 0) r -/ gcongr
lemma lid (c u v r) : HasDerivAt (li c u v) ((v-u)/hh c) r :=
  ((((hasDerivAt_id' r).sub_const (rr c)).const_mul ((v-u)/hh c)).const_add u).congr_deriv (mul_one _)
@[fun_prop] lemma lic (c u v) : Continuous (li c u v) := by unfold li; /-> ⊢ Continuous fun r => u + (v - u) / hh c * (r - rr c) -/ fun_prop
lemma li0 (c u v) : li c u v (rr c) = u := by simp [li]
lemma li1 {c} (h : 0 < hh c) (u v) : li c u v (rr (c+1)) = v := by rw [li, ← hh]; field_simp; /-> ⊢ u + (v - u) = v -/ ring
lemma lib (c u v) {a r b : ℝ} (p : a ≤ r) (q : r ≤ b) : li c u v r ≤ max (li c u v a) (li c u v b) ∧ li c u v r^2 ≤ max (li c u v a^2) (li c u v b^2) := by
  have k {x y z : ℝ} (p : x ≤ y) (q : y ≤ z) : y ≤ max x z ∧ y^2 ≤ max (x^2) (z^2) :=
    ⟨le_max_of_le_right q, (le_total 0 y).elim (fun _ => le_max_of_le_right (by nlinarith)) fun _ => le_max_of_le_left (by nlinarith)⟩
  rcases le_total 0 ((v-u)/hh c) with h | h
  --> h : 0 ≤ (v - u) / hh c
  · apply k <;> unfold li <;> nlinarith
  --> h : (v - u) / hh c ≤ 0
  · rw [max_comm, max_comm (_^2)]; /-> ⊢ li c u v r ≤ max (li c u v b) (li c u v a) ∧ li c u v r ^ 2 ≤ max (li c u v b ^ 2) (li c u v a ^ 2) -/ apply k <;> unfold li <;> nlinarith
def Dc (c : ℕ) (z z' : ℝ → ℝ) := ∫ r in rr c..rr (c+1), (z' r-(z (rr (c+1))-z (rr c))/hh c)^2
lemma sup_e {c} (h : 0 < hh c) {z z' : ℝ → ℝ} (d : ∀ r, HasDerivAt z (z' r) r) (C : Continuous z') {r} (a : rr c ≤ r) (b : r ≤ rr (c+1)) :
    (z r-li c (z (rr c)) (z (rr (c+1))) r)^2 ≤ hh c*Dc c z z'/4 := by
  have k {a b : ℝ} (l : a ≤ b) (t : ℝ) := ((ivi l (g := fun r => (z' r-(z (rr (c+1))-z (rr c))/hh c)^2) (by fun_prop)).add
    (ftc l (fun r _ => (((d r).fun_sub (lid c (z (rr c)) (z (rr (c+1))) r)).const_mul (2*t)).fun_add ((hasDerivAt_id' r).const_mul (t^2))) (by fun_prop))).nn
    (.of_forall fun r => by nlinarith [sq_nonneg (z' r-(z (rr (c+1))-z (rr c))/hh c+t)])
  --> k : ∀ {a b : ℝ}, a ≤ b → ∀ (t : ℝ), 0 ≤ (∫ (r : ℝ) in a..b, (z' r - (z (rr (c + 1)) - z (rr c)) / hh c) ^ 2) + (2 * t * (z b - li c (z (rr c)) (z (rr (c + 1))) b) + t ^ 2 * b - (2 * t * (z a - li c (z (rr c)) (z (rr (c + 1))) a) + t ^ 2 * a))
  obtain ⟨t, e⟩ : ∃ t, z r-li c (z (rr c)) (z (rr (c+1))) r = t*hh c := ⟨_, (div_mul_cancel₀ _ h.ne').symm⟩
  have p := k a (-2*t); have q := k b (2*t)
  --> p : 0 ≤ (∫ (r : ℝ) in rr c..r, (z' r - (z (rr (c + 1)) - z (rr c)) / hh c) ^ 2) + (2 * (-2 * t) * (z r - li c (z (rr c)) (z (rr (c + 1))) r) + (-2 * t) ^ 2 * r - (2 * (-2 * t) * (z (rr c) - li c (z (rr c)) (z (rr (c + 1))) (rr c)) + (-2 * t) ^ 2 * rr c))
  --> q : 0 ≤ (∫ (r : ℝ) in r..rr (c + 1), (z' r - (z (rr (c + 1)) - z (rr c)) / hh c) ^ 2) + (2 * (2 * t) * (z (rr (c + 1)) - li c (z (rr c)) (z (rr (c + 1))) (rr (c + 1))) + (2 * t) ^ 2 * rr (c + 1) - (2 * (2 * t) * (z r - li c (z (rr c)) (z (rr (c + 1))) r) + (2 * t) ^ 2 * r))
  simp only [li0, li1 h, e] at p q
  --> p : 0 ≤ … + (2 * (-2 * t) * (t * hh c) + (-2 * t) ^ 2 * r - (2 * (-2 * t) * (z (rr c) - z (rr c)) + (-2 * t) ^ 2 * rr c))
  --> q : 0 ≤ … + (2 * (2 * t) * (z (rr (c + 1)) - z (rr (c + 1))) + (2 * t) ^ 2 * rr (c + 1) - (2 * (2 * t) * (t * hh c) + (2 * t) ^ 2 * r))
  have : 4*t^2*hh c ≤ Dc c z z' := by
    rw [Dc, ← intervalIntegral.integral_add_adjacent_intervals (b := r) (Continuous.intervalIntegrable (by fun_prop) _ _) (Continuous.intervalIntegrable (by fun_prop) _ _)]
    --> ⊢ 4 * t ^ 2 * hh c ≤ (∫ (x : ℝ) in rr c..r, (z' x - (z (rr (c + 1)) - z (rr c)) / hh c) ^ 2) + ∫ (x : ℝ) in r..rr (c + 1), (z' x - (z (rr (c + 1)) - z (rr c)) / hh c) ^ 2
    unfold hh at *; linarith
  rw [e]; /-> ⊢ (t * hh c) ^ 2 ≤ hh c * Dc c z z' / 4 -/ nlinarith
def WS (l s : ℕ) (r : ℝ) := ks s*lm l/r^2+if s = 0 then WW r else 0
lemma cellL (F : Facts) {l s c} (hl : l < 4) (hs : s < 2) (hc : c < 1400) {z z' : ℝ → ℝ} (d : ∀ r, HasDerivAt z (z' r) r) (C : Continuous z') :
    ∃ m, HI (volume.restrict (Set.Ioc (rr c) (rr (c+1)))) m (cf (rr c) (rr (c+1)) (ks s) (wl l s c 0) (wl l s c 1) (z (rr c)) (z (rr (c+1))) (z (rr c)) (z (rr (c+1)))+(ks s-par 9)*Dc c z z') ∧
    ∀ r ∈ Set.Ioo (rr c) (rr (c+1)), m r ≤ ks s*(z' r-z r/r)^2+WS l s r*z r^2 := by
  have h := F.a2 c hc
  --> h : 0 < hh c
  have le : rr c ≤ rr (c+1) := (sub_pos.1 h).le
  have p0 := rrp F hc.le
  --> p0 : 0 < rr c
  have p1 := rrp F (j := c+1) hc
  --> p1 : 0 < rr (c + 1)
  have Z : Continuous z := continuous_iff_continuousAt.2 fun r => (d r).continuousAt
  let L := (z (rr (c+1))-z (rr c))/hh c
  have A : HI _ _ (Dc c z z') := ivi le (g := fun r => (z' r-L)^2) (by fun_prop)
  --> A : HI (volume.restrict (Set.Ioc (rr c) (rr (c + 1)))) (fun r => (z' r - L) ^ 2) (Dc c z z')
  have B := ftc le (fun r m => ((d r).fun_mul (d r)).fun_div (hasDerivAt_id' r) (p0.trans_le m.1).ne')
    (ContinuousOn.div (by fun_prop) (by fun_prop) fun r m => (pow_pos (p0.trans_le m.1) 2).ne')
  --> B : HI (volume.restrict (Set.Ioc (rr c) (rr (c + 1)))) (fun r => ((z' r * z r + z r * z' r) * r - z r * z r * 1) / r ^ 2) (z (rr (c + 1)) * z (rr (c + 1)) / rr (c + 1) - z (rr c) * z (rr c) / rr c)
  have E := ftc le (fun r _ => d r) C.continuousOn
  --> E : HI (volume.restrict (Set.Ioc (rr c) (rr (c + 1)))) z' (z (rr (c + 1)) - z (rr c))
  have P (n : ℕ) : HI (volume.restrict (Set.Ioc (rr c) (rr (c+1)))) (fun r => (r-rr c)^n) (hh c^(n+1)/(n+1)) :=
    (ivi le (by fun_prop)).cg (fun _ => rfl) (by rw [intervalIntegral.integral_comp_sub_right (·^n)]; /-> n : ℕ  ⊢ ∫ (x : ℝ) in rr c - rr c..rr (c + 1) - rr c, x ^ n = hh c ^ (n + 1) / (↑n + 1) -/ simp [hh])
  let p := wl l s c 0; let q := (wl l s c 1-p)/hh c; let u := z (rr c)
  refine ⟨fun r => ks s*(z' r^2-((z' r*z r+z r*z' r)*r-z r*z r*1)/r^2)+(li c p (wl l s c 1) r*li c u (z (rr (c+1))) r^2-par 9*Dc c z z'/hh c),
    (((((((A.sub B).add (E.mul (2*L))).mul (ks s)).add ((P 0).mul (p*u^2-ks s*L^2-par 9*Dc c z z'/hh c))).add ((P 1).mul (q*u^2+2*p*u*L))).add ((P 2).mul (p*L^2+2*q*u*L))).add ((P 3).mul (q*L^2))).cg (fun r => ?_) ?_, fun r m => ?_⟩
  --> r : ℝ  ⊢ (long)
  · simp only [li, L, p, q, u]; ring
  --> ⊢ ks s * (Dc c z z' - (z (rr (c + 1)) * z (rr (c + 1)) / rr (c + 1) - z (rr c) * z (rr c) / rr c) + 2 * L * (z (rr (c + 1)) - z (rr c))) + (p * u ^ 2 - ks s * L ^ 2 - par 9 * Dc c z z' / hh c) * (hh c ^ (0 + 1) / (↑0 + 1)) + (q * u ^ 2 + 2 * p * u * L) * (hh c ^ (1 + 1) / (↑1 + 1)) + (p * L ^ 2 + 2 * q * u * L) * (hh c ^ (2 + 1) / (↑2 + 1)) + q * L ^ 2 * (hh c ^ (3 + 1) / (↑3 + 1)) = … + (ks s - par 9) * Dc c z z'
  · simp only [cf, L, p, q, u, show rr (c+1)-rr c = hh c from rfl]; push_cast; field_simp; ring
  --> r : ℝ;  m : r ∈ Set.Ioo (rr c) (rr (c + 1))
  --> ⊢ (fun r => ks s * (z' r ^ 2 - ((z' r * z r + z r * z' r) * r - z r * z r * 1) / r ^ 2) + (li c p (wl l s c 1) r * li c u (z (rr (c + 1))) r ^ 2 - par 9 * Dc c z z' / hh c)) r ≤ …
  have r0 := p0.trans m.1
  --> r0 : 0 < r
  refine add_le_add (le_of_eq (by field_simp; ring)) ?_
  --> ⊢ li c p (wl l s c 1) r * li c u (z (rr (c + 1))) r ^ 2 - par 9 * Dc c z z' / hh c ≤ WS l s r * z r ^ 2
  obtain ⟨j, hj, j0, j1, j2⟩ := sbc F hc m.1.le m.2
  --> j : ℕ;  hj : j < 64;  j0 : 0 < sb c j;  j1 : sb c j ≤ r;  j2 : r ≤ sb c (j + 1)
  obtain ⟨a, b⟩ := F.a6 l hl s hs c hc j hj
  --> a : 0 < wlo l s c j + bb c
  --> b : max (li c (wl l s c 0) (wl l s c 1) (sb c j)) (li c (wl l s c 0) (wl l s c 1) (sb c (j + 1))) ≤ wlo l s c j * bb c / (wlo l s c j + bb c)
  have b := (lib c _ _ j1 j2).1.trans b
  --> b : li c (wl l s c 0) (wl l s c 1) r ≤ wlo l s c j * bb c / (wlo l s c j + bb c)
  have w : wlo l s c j ≤ WS l s r := by
    have := w0le F j0 j1 j2; have := F.p 2
    --> this✝ : w0 c j ≤ WW r;  this : 0 < par 2
    unfold wlo WS ks lam lm; split_ifs
    --> h✝ : s = 0
    --> ⊢ 0.5 * (↑l * (↑l + 1)) / sb c (j + 1) ^ 2 + w0 c j ≤ 0.5 * (↑l * (↑l + 1)) / r ^ 2 + WW r
    · gcongr
    --> h✝ : ¬s = 0  ⊢ -par 2 / 2 * (↑l * (↑l + 1)) / sb c j ^ 2 ≤ -par 2 / 2 * (↑l * (↑l + 1)) / r ^ 2 + 0
    · simp only [neg_div, neg_mul, add_zero]; /-> ⊢ -(par 2 / 2 * (↑l * (↑l + 1)) / sb c j ^ 2) ≤ -(par 2 / 2 * (↑l * (↑l + 1)) / r ^ 2) -/ gcongr
  have e := mul_le_mul_of_nonneg_left (sup_e h d C m.1.le m.2.le) (show 0 ≤ bb c by have := F.p 9; unfold bb; /-> this : 0 < par 9  ⊢ 0 ≤ 4 * par 9 / hh c ^ 2 -/ positivity)
  --> e : bb c * (z r - li c (z (rr c)) (z (rr (c + 1))) r) ^ 2 ≤ bb c * (hh c * Dc c z z' / 4)
  rw [show bb c*(hh c*Dc c z z'/4) = par 9*Dc c z z'/hh c by unfold bb; field_simp] at e
  --> e : bb c * (z r - li c (z (rr c)) (z (rr (c + 1))) r) ^ 2 ≤ par 9 * Dc c z z' / hh c
  simp only [p, u]
  --> ⊢ li c (wl l s c 0) (wl l s c 1) r * li c (z (rr c)) (z (rr (c + 1))) r ^ 2 - par 9 * Dc c z z' / hh c ≤ WS l s r * z r ^ 2
  generalize li c (z (rr c)) _ r = y at *
  --> y : ℝ;  e : bb c * (z r - y) ^ 2 ≤ par 9 * Dc c z z' / hh c
  --> ⊢ li c (wl l s c 0) (wl l s c 1) r * y ^ 2 - par 9 * Dc c z z' / hh c ≤ WS l s r * z r ^ 2
  have : wlo l s c j*bb c/(wlo l s c j+bb c)*y^2 ≤ wlo l s c j*z r^2+bb c*(z r-y)^2 := by
    rw [div_mul_eq_mul_div, div_le_iff₀ a]; /-> ⊢ wlo l s c j * bb c * y ^ 2 ≤ (wlo l s c j * z r ^ 2 + bb c * (z r - y) ^ 2) * (wlo l s c j + bb c) -/ linarith only [sq_nonneg (wlo l s c j*z r+bb c*(z r-y))]
  linarith only [this, e, mul_le_mul_of_nonneg_right b (sq_nonneg y), mul_le_mul_of_nonneg_right w (sq_nonneg (z r))]
lemma cellE {c} (h : 0 < hh c) {z z' : ℝ → ℝ} (d : ∀ r, HasDerivAt z (z' r) r) (C : Continuous z') (u v : ℝ) :
    ((∫ r in rr c..rr (c+1), li c u v r*z r)-ms c u v (z (rr c)) (z (rr (c+1))))^2 ≤ hh c^3/4*max (u^2) (v^2)*Dc c z z' := by
  have le : rr c ≤ rr (c+1) := (sub_pos.1 h).le
  have Z : Continuous z := continuous_iff_continuousAt.2 fun r => (d r).continuousAt
  have P (n : ℕ) : HI (volume.restrict (Set.Ioc (rr c) (rr (c+1)))) (fun r => (r-rr c)^n) (hh c^(n+1)/(n+1)) :=
    (ivi le (by fun_prop)).cg (fun _ => rfl) (by rw [intervalIntegral.integral_comp_sub_right (·^n)]; simp [hh])
  obtain ⟨t, e⟩ : ∃ t, (∫ r in rr c..rr (c+1), li c u v r*z r)-ms c u v (z (rr c)) (z (rr (c+1))) = t*hh c := ⟨_, (div_mul_cancel₀ _ h.ne').symm⟩
  let L := (z (rr (c+1))-z (rr c))/hh c
  have A := ((((ivi le (g := fun r => li c u v r*z r) (by fun_prop)).sub ((P 0).mul (u*z (rr c)))).sub ((P 1).mul (u*L+(v-u)/hh c*z (rr c)))).sub ((P 2).mul ((v-u)/hh c*L))).cg
    (g := fun r => li c u v r*(z r-li c (z (rr c)) (z (rr (c+1))) r)) (b := t*hh c) (fun r => by simp only [li, L]; ring) (by
      --> ⊢ … - u * z (rr c) * (hh c ^ (0 + 1) / (↑0 + 1)) - (u * L + (v - u) / hh c * z (rr c)) * (hh c ^ (1 + 1) / (↑1 + 1)) - (v - u) / hh c * L * (hh c ^ (2 + 1) / (↑2 + 1)) = t * hh c
      rw [← e]; generalize (∫ r in rr c..rr (c+1), li c u v r*z r) = I; simp only [L, ms]; push_cast; field_simp; /-> I : ℝ  ⊢ (((I * (0 + 1) - u * z (rr c) * hh c) * (1 + 1) - hh c * (0 + 1) * (u * (z (rr (c + 1)) - z (rr c)) + z (rr c) * (v - u))) * (2 + 1) - hh c * (0 + 1) * (z (rr (c + 1)) - z (rr c)) * (v - u) * (1 + 1)) * 6 = (0 + 1) * (1 + 1) * (2 + 1) * (I * 6 - hh c * (z (rr c) * (u * 2 + v) + z (rr (c + 1)) * (u + v * 2))) -/ ring)
  --> A : HI (volume.restrict (Set.Ioc (rr c) (rr (c + 1)))) (fun r => li c u v r * (z r - li c (z (rr c)) (z (rr (c + 1))) r)) (t * hh c)
  have := (A.mul (2*t)).le ((P 0).mul (t^2+max (u^2) (v^2)*(hh c*Dc c z z'/4))) (ae_restrict_of_forall_mem measurableSet_Ioc fun r m => by
    --> r : ℝ;  m : r ∈ Set.Ioc (rr c) (rr (c + 1))
    --> ⊢ 2 * t * (li c u v r * (z r - li c (z (rr c)) (z (rr (c + 1))) r)) ≤ (t ^ 2 + max (u ^ 2) (v ^ 2) * (hh c * Dc c z z' / 4)) * (r - rr c) ^ 0
    have a := (lib c u v m.1.le m.2).2
    --> a : li c u v r ^ 2 ≤ max (li c u v (rr c) ^ 2) (li c u v (rr (c + 1)) ^ 2)
    rw [li0, li1 h] at a
    --> a : li c u v r ^ 2 ≤ max (u ^ 2) (v ^ 2)
    linarith [mul_le_mul a (sup_e h d C m.1.le m.2) (sq_nonneg _) (by positivity), sq_nonneg (li c u v r*(z r-li c (z (rr c)) (z (rr (c+1))) r)-t)])
  --> this : 2 * t * (t * hh c) ≤ (t ^ 2 + max (u ^ 2) (v ^ 2) * (hh c * Dc c z z' / 4)) * (hh c ^ (0 + 1) / (↑0 + 1))
  rw [e]; norm_num at this; /-> this : 2 * t * (t * hh c) ≤ (t ^ 2 + max (u ^ 2) (v ^ 2) * (hh c * Dc c z z' / 4)) * hh c  ⊢ (t * hh c) ^ 2 ≤ hh c ^ 3 / 4 * max (u ^ 2) (v ^ 2) * Dc c z z' -/ linarith [mul_le_mul_of_nonneg_left this h.le]
def pl (v : ℕ → ℝ) (r : ℝ) := ∑ i ∈ range 1400, (v (i+1)-v i)/hh i*(min r (rr (i+1))-min r (rr i))
@[fun_prop] lemma plc (v) : Continuous (pl v) := continuous_finset_sum _ fun i _ => continuous_const.mul ((continuous_id.min continuous_const).sub (continuous_id.min continuous_const))
lemma pl0 (F : Facts) (v) {r} (h : r ≤ rr 0) : pl v r = 0 := sum_eq_zero fun i m => by
  --> ⊢ (v (i + 1) - v i) / hh i * (min r (rr (i + 1)) - min r (rr i)) = 0
  have m := mem_range.1 m
  --> m : i < 1400
  rw [min_eq_left (h.trans (rrm F (Nat.zero_le _) m)), min_eq_left (h.trans (rrm F (Nat.zero_le _) m.le))]; /-> ⊢ (v (i + 1) - v i) / hh i * (r - r) = 0 -/ simp
lemma plt (F : Facts) (v : ℕ → ℝ) {c r} (k : c ≤ 1400) (h : rr c ≤ r) : ∑ i ∈ range c, (v (i+1)-v i)/hh i*(min r (rr (i+1))-min r (rr i)) = v c-v 0 := by
  rw [← sum_range_sub]; refine sum_congr rfl fun i m => ?_
  --> i : ℕ;  m : i ∈ range c
  --> ⊢ (v (i + 1) - v i) / hh i * (min r (rr (i + 1)) - min r (rr i)) = v (i + 1) - v i
  have m := mem_range.1 m
  --> m : i < c
  rw [min_eq_right ((rrm F m k).trans h), min_eq_right ((rrm F m.le k).trans h)]; /-> ⊢ (v (i + 1) - v i) / hh i * (rr i.succ - rr i) = v (i + 1) - v i -/ exact div_mul_cancel₀ _ (F.a2 i (by omega)).ne'
lemma pli (F : Facts) {v : ℕ → ℝ} (z : v 0 = 0) {c r} (k : c < 1400) (a : rr c ≤ r) (b : r ≤ rr (c+1)) : pl v r = li c (v c) (v (c+1)) r := by
  rw [pl, ← sum_subset (range_mono (show c+1 ≤ 1400 from k)), sum_range_succ, plt F v k.le a, min_eq_left b, min_eq_right a, z, sub_zero, li]
  --> ⊢ ∀ x ∈ range 1400, x ∉ range (c + 1) → (v (x + 1) - v x) / hh x * (min r (rr (x + 1)) - min r (rr x)) = 0
  intro i m n; rw [mem_range] at m n
  --> i : ℕ;  m : i < 1400;  n : ¬i < c + 1
  --> ⊢ (v (i + 1) - v i) / hh i * (min r (rr (i + 1)) - min r (rr i)) = 0
  rw [min_eq_left (b.trans (rrm F (by omega) m)), min_eq_left (b.trans (rrm F (by omega) m.le))]; simp
lemma pls (s : Finset ℕ) (v : ℕ → ℕ → ℝ) (y : ℕ → ℝ) (r) : pl (fun c => ∑ a ∈ s, v a c*y a) r = ∑ a ∈ s, y a*pl (v a) r := by
  simp only [pl, ← sum_sub_distrib, sum_div, sum_mul, mul_sum]; rw [sum_comm]
  --> ⊢ ∑ y_1 ∈ s, ∑ x ∈ range 1400, (v y_1 (x + 1) * y y_1 - v y_1 x * y y_1) / hh x * (min r (rr (x + 1)) - min r (rr x)) = ∑ a ∈ s, ∑ i ∈ range 1400, y a * ((v a (i + 1) - v a i) / hh i * (min r (rr (i + 1)) - min r (rr i)))
  exact sum_congr rfl fun _ _ => sum_congr rfl fun _ _ => by ring
lemma plI (F : Facts) {v : ℕ → ℝ} (z : v 0 = 0) {w : ℝ → ℝ} (C : Continuous w) :
    ∫ r in 0..rr 1400, pl v r*w r = ∑ c ∈ range 1400, ∫ r in rr c..rr (c+1), li c (v c) (v (c+1)) r*w r := by
  have i (a b) : IntervalIntegrable (fun r => pl v r*w r) volume a b := ((plc v).mul C).intervalIntegrable _ _
  rw [← intervalIntegral.integral_add_adjacent_intervals (i 0 (rr 0)) (i _ _), ← intervalIntegral.sum_integral_adjacent_intervals (a := rr) fun _ _ => i _ _,
    intervalIntegral.integral_congr (g := fun _ => 0), intervalIntegral.integral_zero, zero_add]
  --> ⊢ ∑ k ∈ range 1400, ∫ (x : ℝ) in rr k..rr (k + 1), pl v x * w x = …
  · refine sum_congr rfl fun c m => intervalIntegral.integral_congr fun r h => ?_
    --> c : ℕ;  m : c ∈ range 1400;  r : ℝ;  h : r ∈ Set.uIcc (rr c) (rr (c + 1))
    --> ⊢ pl v r * w r = li c (v c) (v (c + 1)) r * w r
    have m := mem_range.1 m
    --> m : c < 1400
    rw [Set.uIcc_of_le (rrm F c.le_succ m)] at h; /-> h : r ∈ Set.Icc (rr c) (rr c.succ) -/ simp only [pli F z m h.1 h.2]
  --> ⊢ Set.EqOn (fun x => pl v x * w x) (fun x => 0) (Set.uIcc 0 (rr 0))
  · intro r h; rw [Set.uIcc_of_le F.a3.1.le] at h; /-> r : ℝ;  h : r ∈ Set.Icc 0 (rr 0)  ⊢ (fun x => pl v x * w x) r = (fun x => 0) r -/ simp only [pl0 F v h.2, zero_mul]
lemma dle (c i) : dl c i = if i = c then 1 else 0 := by unfold dl; /-> ⊢ (if i = c then 1.0 else 0.0) = if i = c then 1 else 0 -/ norm_num
lemma cellse (l i j) : cells l i j = ∑ c ∈ range 1400, cell l c i j := by
  have k (n) (h : n < 1401) (e : n = i ∨ n = j) : near l n i j = ∑ c ∈ range 1400, cell l c i j := by
    have (c : ℕ) : cell l c i j = (if c = n then cell l c i j else 0)+if c+1 = n then cell l c i j else 0 := by
      split_ifs with a b b
      --> a : c = n;  b : c + 1 = n  ⊢ cell l c i j = cell l c i j + cell l c i j
      · omega
      --> a : c = n;  b : ¬c + 1 = n  ⊢ cell l c i j = cell l c i j + 0
      · simp
      --> a : ¬c = n;  b : c + 1 = n  ⊢ cell l c i j = 0 + cell l c i j
      · simp
      --> a : ¬c = n;  b : ¬c + 1 = n  ⊢ cell l c i j = 0 + 0
      · rcases e with rfl | rfl <;> simp [cell, cf, show ∀ s c, zv l s c n = dl c n from fun _ _ => if_pos h, dle, Ne.symm a, Ne.symm b]
    rw [sum_congr rfl fun c _ => this c, sum_add_distrib, near]
    --> ⊢ ((if n < 1400 then cell l n i j else 0) + if 0 < n then cell l (n - 1) i j else 0) = (∑ x ∈ range 1400, if x = n then cell l x i j else 0) + ∑ x ∈ range 1400, if x + 1 = n then cell l x i j else 0
    cases n with
    --> h : 0 < 1401;  e : 0 = i ∨ 0 = j
    --> this : ∀ (c : ℕ), cell l c i j = (if c = 0 then cell l c i j else 0) + if c + 1 = 0 then cell l c i j else 0
    --> ⊢ ((if 0 < 1400 then cell l 0 i j else 0) + if 0 < 0 then cell l (0 - 1) i j else 0) = (∑ x ∈ range 1400, if x = 0 then cell l x i j else 0) + ∑ x ∈ range 1400, if x + 1 = 0 then cell l x i j else 0
    | zero => simp
    --> h : n + 1 < 1401;  e : n + 1 = i ∨ n + 1 = j
    --> this : ∀ (c : ℕ), cell l c i j = (if c = n + 1 then cell l c i j else 0) + if c + 1 = n + 1 then cell l c i j else 0
    --> ⊢ ((if n + 1 < 1400 then cell l (n + 1) i j else 0) + if 0 < n + 1 then cell l (n + 1 - 1) i j else 0) = (∑ x ∈ range 1400, if x = n + 1 then cell l x i j else 0) + ∑ x ∈ range 1400, if x + 1 = n + 1 then cell l x i j else 0
    | succ n => simp [show n < 1400 by omega]
  unfold cells; split_ifs with a b
  --> a : i < 1401  ⊢ near l i i j = ∑ c ∈ range 1400, cell l c i j
  exacts [k i a (.inl rfl), k j b (.inr rfl), rfl]
lemma matQ (F : Facts) {l} (hl : l < 4) (w y : ℕ → ℝ) : 0 ≤ (∑ c ∈ range 1400, ∑ s ∈ range 2,
    let z (c) := w c-s*∑ a ∈ range 8, eta l a c*y a
    cf (rr c) (rr (c+1)) (ks s) (wl l s c 0) (wl l s c 1) (z c) (z (c+1)) (z c) (z (c+1)))-3*(w 0*w 0)+
    par 10*∑ a ∈ range 12, (y a-∑ c ∈ range 1400, ms c (eta l a c) (eta l a (c+1)) (w c) (w (c+1)))^2+∑ a ∈ range 3, y (8+a)^2+dl 0 l*y 11^2 := by
  let x (i : ℕ) := if i < 1401 then w i else y (i-1401)
  obtain ⟨T, hT⟩ : ∃ T, T = range 1413 := ⟨_, rfl⟩
  let D (f : ℕ → ℝ) (a : ℝ) := ∑ i ∈ T, x i*f i = a
  let Q (f : ℕ → ℕ → ℝ) (a : ℝ) := ∑ i ∈ T, ∑ j ∈ T, x i*f i j*x j = a
  have da {f g a b} (h : D f a) (k : D g b) : D (fun i => f i+g i) (a+b) := by simp only [D, mul_add, sum_add_distrib] at *; /-> h : ∑ i ∈ T, x i * f i = a;  k : ∑ i ∈ T, x i * g i = b  ⊢ ∑ x_1 ∈ T, x x_1 * f x_1 + ∑ x_1 ∈ T, x x_1 * g x_1 = a + b -/ rw [h, k]
  have db {f g a b} (h : D f a) (k : D g b) : D (fun i => f i-g i) (a-b) := by simp only [D, mul_sub, sum_sub_distrib] at *; /-> h : ∑ i ∈ T, x i * f i = a;  k : ∑ i ∈ T, x i * g i = b;  da : ∀ {f g : ℕ → ℝ} {a b : ℝ}, ∑ i ∈ T, x i * f i = a → ∑ i ∈ T, x i * g i = b → ∑ x_1 ∈ T, x x_1 * (f x_1 + g x_1) = a + b  ⊢ ∑ x_1 ∈ T, x x_1 * f x_1 - ∑ x_1 ∈ T, x x_1 * g x_1 = a - b -/ rw [h, k]
  have dm {f a} (c) (h : D f a) : D (fun i => c*f i) (c*a) := by simp only [D, mul_left_comm _ c, ← mul_sum] at h ⊢; /-> h : ∑ i ∈ T, x i * f i = a  ⊢ c * ∑ i ∈ T, x i * f i = c * a -/ rw [h]
  have dS {n} {f : ℕ → ℕ → ℝ} {a : ℕ → ℝ} (h : ∀ k < n, D (f k) (a k)) : D (fun i => ∑ k ∈ range n, f k i) (∑ k ∈ range n, a k) := by
    simp only [D, mul_sum]; rw [sum_comm]; /-> ⊢ ∑ y ∈ range n, ∑ x_1 ∈ T, x x_1 * f y x_1 = ∑ k ∈ range n, a k -/ exact sum_congr rfl fun k m => h k (mem_range.1 m)
  have qa {f g a b} (h : Q f a) (k : Q g b) : Q (fun i j => f i j+g i j) (a+b) := by simp only [Q, mul_add, add_mul, sum_add_distrib] at h k ⊢; /-> h : ∑ i ∈ T, ∑ j ∈ T, x i * f i j * x j = a;  k : ∑ i ∈ T, ∑ j ∈ T, x i * g i j * x j = b  ⊢ ∑ x_1 ∈ T, ∑ x_2 ∈ T, x x_1 * f x_1 x_2 * x x_2 + ∑ x_1 ∈ T, ∑ x_2 ∈ T, x x_1 * g x_1 x_2 * x x_2 = a + b -/ rw [h, k]
  have qb {f g a b} (h : Q f a) (k : Q g b) : Q (fun i j => f i j-g i j) (a-b) := by simp only [Q, mul_sub, sub_mul, sum_sub_distrib] at h k ⊢; /-> h : ∑ i ∈ T, ∑ j ∈ T, x i * f i j * x j = a;  k : ∑ i ∈ T, ∑ j ∈ T, x i * g i j * x j = b  ⊢ ∑ x_1 ∈ T, ∑ x_2 ∈ T, x x_1 * f x_1 x_2 * x x_2 - ∑ x_1 ∈ T, ∑ x_2 ∈ T, x x_1 * g x_1 x_2 * x x_2 = a - b -/ rw [h, k]
  have qm {f a} (c) (h : Q f a) : Q (fun i j => c*f i j) (c*a) := by simp only [Q, mul_left_comm _ c, mul_assoc c, ← mul_sum] at h ⊢; /-> h : ∑ i ∈ T, ∑ j ∈ T, x i * f i j * x j = a  ⊢ c * ∑ i ∈ T, ∑ i_1 ∈ T, x i * f i i_1 * x i_1 = c * a -/ rw [h]
  have qS {n} {f : ℕ → ℕ → ℕ → ℝ} {a : ℕ → ℝ} (h : ∀ k < n, Q (f k) (a k)) : Q (fun i j => ∑ k ∈ range n, f k i j) (∑ k ∈ range n, a k) := by
    simp only [Q, mul_sum, sum_mul, sum_comm (s := T) (t := range n)]; /-> ⊢ ∑ y ∈ range n, ∑ x_1 ∈ T, ∑ x_2 ∈ T, x x_1 * f y x_1 x_2 * x x_2 = ∑ k ∈ range n, a k -/ exact sum_congr rfl fun k m => h k (mem_range.1 m)
  have qp {f g a b} (h : D f a) (k : D g b) : Q (fun i j => f i*g j) (a*b) := by
    simp only [Q, D] at h k ⊢; rw [← h, ← k, sum_mul_sum]; /-> h : ∑ i ∈ T, x i * f i = a;  k : ∑ i ∈ T, x i * g i = b  ⊢ ∑ x_1 ∈ T, ∑ x_2 ∈ T, x x_1 * (f x_1 * g x_2) * x x_2 = ∑ i ∈ T, ∑ j ∈ T, x i * f i * (x j * g j) -/ exact sum_congr rfl fun _ _ => sum_congr rfl fun _ _ => by ring
  have dw (c) (h : c < 1401) : D (dl c) (w c) := by simp only [D, dle, mul_ite, mul_one, mul_zero, sum_ite_eq']; /-> ⊢ (if c ∈ T then x c else 0) = w c -/ simp [hT, x, h, show c < 1413 by omega]
  have dy (a) (h : a < 12) : D (dl (1401+a)) (y a) := by simp only [D, dle, mul_ite, mul_one, mul_zero, sum_ite_eq']; /-> ⊢ (if 1401 + a ∈ T then x (1401 + a) else 0) = y a -/ simp [hT, x, show 1401+a < 1413 by omega]
  have dz (s c : ℕ) (h : c < 1401) : D (zv l s c) (w c-s*∑ a ∈ range 8, eta l a c*y a) := by
    convert db (dw c h) (dm s (dS (n := 8) fun a h => dm (eta l a c) (dy a (by omega)))) using 1
    --> ⊢ zv l s c = fun i => dl c i - ↑s * ∑ k ∈ range 8, eta l k c * dl (1401 + k) i
    ext i; unfold zv; split_ifs with k
    --> i : ℕ;  k : i < 1401  ⊢ dl c i = dl c i - ↑s * ∑ a ∈ range 8, eta l a c * dl (1401 + a) i
    · rw [sum_eq_zero fun a _ => by rw [dle, if_neg (by omega), mul_zero]]; /-> ⊢ dl c i = dl c i - ↑s * 0 -/ simp
    --> i : ℕ;  k : ¬i < 1401
    --> ⊢ dl c i - ↑s * ∑ a ∈ range 8, eta l a c * dl (1401 + a) i = dl c i - ↑s * ∑ a ∈ range 8, eta l a c * dl (1401 + a) i
    · rfl
  have dd (a) (h : a < 12) : D (dv l a) (y a-∑ c ∈ range 1400, ms c (eta l a c) (eta l a (c+1)) (w c) (w (c+1))) :=
    db (dy a h) (dS fun c h => da (dm _ (dw c (by omega))) (dm _ (dw _ (by omega))))
  refine (F.a8 l hl x).trans_eq ?_
  --> ⊢ ∑ i ∈ range 1413, ∑ j ∈ range 1413, x i * (fun i j => mat l i j) i j * x j = …
  rw [← hT]; simp only [mat, cellse, sq]
  refine qa (qa (qa (qb (qS fun c h => qS fun s _ => ?_) (qm _ (qp (dw 0 (by omega)) (dw 0 (by omega))))) (qm _ (qS fun a h => qp (dd a h) (dd a h))))
    (qS fun a h => qp (dy _ (by omega)) (dy _ (by omega)))) (qm _ (qp (dy 11 (by omega)) (dy 11 (by omega))))
  --> c : ℕ;  h : c < 1400;  s : ℕ;  x✝ : s < 2
  --> ⊢ Q (fun i j => cf (rr c) (rr (c + 1)) (ks s) (wl l s c 0) (wl l s c 1) (zv l s c i) (zv l s (c + 1) i) (zv l s c j) (zv l s (c + 1) j)) (cf (rr c) (rr (c + 1)) (ks s) (wl l s c 0) (wl l s c 1) (w c - ↑s * ∑ a ∈ range 8, eta l a c * y a) (w (c + 1) - ↑s * ∑ a ∈ range 8, eta l a (c + 1) * y a) (w c - ↑s * ∑ a ∈ range 8, eta l a c * y a) (w (c + 1) - ↑s * ∑ a ∈ range 8, eta l a (c + 1) * y a))
  have a := dz s c (by omega); have b := dz s (c+1) (by omega)
  --> a : D (zv l s c) (w c - ↑s * ∑ a ∈ range 8, eta l a c * y a)
  --> b : D (zv l s (c + 1)) (w (c + 1) - ↑s * ∑ a ∈ range 8, eta l a (c + 1) * y a)
  exact qa (qa (qm _ (qp a a)) (qm _ (qa (qp a b) (qp b a)))) (qm _ (qp b b))
def dns (l : ℕ) (r w w' g g' : ℝ) := ks 0*(w'-w/r)^2+WS l 0 r*w^2+(ks 1*(w'-g'-(w-g)/r)^2+WS l 1 r*(w-g)^2)
lemma radial (F : Facts) {l} (hl : l < 4) {w w' : ℝ → ℝ} (d : ∀ r, HasDerivAt w (w' r) r) (C : Continuous w') (z : w 0 = 0)
    (y : ℕ → ℝ) (hy : ∀ a, y a = ∫ r in 0..rr 1400, pl (eta l a) r*w r) :
    let g := pl fun c => ∑ a ∈ range 8, eta l a c*y a
    ∃ v, LB 0 (rr 1400) (fun r => dns l r (w r) (w' r) (g r) (deriv g r)) v ∧ 0 ≤ v+(∑ a ∈ range 3, y (8+a)^2+dl 0 l*y 11^2) := by
  intro g
  --> g : ℝ → ℝ
  --> ⊢ ∃ v, LB 0 (rr 1400) (fun r => dns l r (w r) (w' r) (g r) (deriv g r)) v ∧ 0 ≤ v + (∑ a ∈ range 3, y (8 + a) ^ 2 + dl 0 l * y 11 ^ 2)
  have Z : Continuous w := continuous_iff_continuousAt.2 fun r => (d r).continuousAt
  let v (c) := ∑ a ∈ range 8, eta l a c*y a
  have v0 : v 0 = 0 := sum_eq_zero fun a m => by rw [F.a4 l hl a (by have := mem_range.1 m; omega), zero_mul]
  let f (r) := dns l r (w r) (w' r) (g r) (deriv g r)
  let K (c) := ∑ s ∈ range 2, let z (c) := w (rr c)-s*v c
    cf (rr c) (rr (c+1)) (ks s) (wl l s c 0) (wl l s c 1) (z c) (z (c+1)) (z c) (z (c+1))
  have A (n) (h : n ≤ 1400) : LB 0 (rr n) f (-3*(w (rr 0)*w (rr 0))+∑ c ∈ range n, (K c+((1-par 2)/2-2*par 9)*Dc c w w')) := by
    induction n with
    | zero =>
      --> h : 0 ≤ 1400
      --> ⊢ LB 0 (rr 0) f (-3 * (w (rr 0) * w (rr 0)) + ∑ c ∈ range 0, (K c + ((1 - par 2) / 2 - 2 * par 9) * Dc c w w'))
      refine LB.of (((ftc F.a3.1.le (fun r _ => (d r).fun_mul (d r)) (by fun_prop)).mul (-3)).cg (fun _ => rfl) (by simp [z])) fun r m => ?_
      --> r : ℝ;  m : r ∈ Set.Ioo 0 (rr 0)  ⊢ -3 * (w' r * w r + w r * w' r) ≤ f r
      have e : g =ᶠ[nhds r] fun _ => 0 := (eventually_lt_nhds m.2).mono fun s h => pl0 F _ h.le
      --> e : g =ᶠ[nhds r] fun x => 0
      have r0 := m.1
      --> r0 : 0 < r
      obtain ⟨u, hu⟩ : ∃ u, w r = u*r := ⟨_, (div_mul_cancel₀ _ r0.ne').symm⟩
      have k : 0 ≤ 1-par 2-18*r := by linarith [F.a3.2.1, m.2]
      have k' : 0 ≤ 1-par 2 := by linarith
      have k2 : 0 ≤ par 4-par 5+mf (par 0) r := by linarith [mf0 F (F.p 0) r, F.p 5, F.a3.2.2.2.2]
      have : 0 ≤ (1-par 2-18*r)/2*(w' r-u)^2+r*(3*(w' r-u)+u)^2+(1-par 2)/2*lm l*u^2+(par 4-par 5+mf (par 0) r)*(u*r)^2 := by unfold lm; /-> ⊢ 0 ≤ … + (1 - par 2) / 2 * (↑l * (↑l + 1)) * u ^ 2 + … -/ positivity
      refine sub_nonneg.1 (this.trans_eq ?_)
      --> ⊢ (1 - par 2 - 18 * r) / 2 * (w' r - u) ^ 2 + r * (3 * (w' r - u) + u) ^ 2 + (1 - par 2) / 2 * lm l * u ^ 2 + (par 4 - par 5 + mf (par 0) r) * (u * r) ^ 2 = f r - -3 * (w' r * w r + w r * w' r)
      simp [f, e.deriv_eq, e.eq_of_nhds, dns, ks, WS, WW, hu]; field_simp; /-> ⊢ (1 - par 2 - 18 * r) * (w' r - u) ^ 2 + r * 2 * ((w' r - u) * 3 + u) ^ 2 + (1 - par 2) * u ^ 2 * lm l + r ^ 2 * 2 * u ^ 2 * (par 4 - par 5 + mf (par 0) r) = 2 * ((w' r - u) ^ 2 * 0.5 + u ^ 2 * (lm l * 0.5 + r * (r * (par 4 - par 5) - 5 + r * mf (par 0) r))) + par 2 * (-(w' r - u) ^ 2 + -(u ^ 2 * lm l)) + r * 2 * w' r * u * 3 * (1 + 1) -/ ring
    | succ c ih =>
      --> c : ℕ
      --> ih : c ≤ 1400 → LB 0 (rr c) f (-3 * (w (rr 0) * w (rr 0)) + ∑ c ∈ range c, (K c + ((1 - par 2) / 2 - 2 * par 9) * Dc c w w'))
      --> h : c + 1 ≤ 1400  ⊢ LB 0 (rr (c + 1)) f (-3 * (w (rr 0) * w (rr 0)) + ∑ c ∈ range (c + 1), …)
      rw [sum_range_succ, ← add_assoc]
      --> ⊢ LB 0 (rr (c + 1)) f (-3 * (w (rr 0) * w (rr 0)) + ∑ x ∈ range c, (K x + ((1 - par 2) / 2 - 2 * par 9) * Dc x w w') + …)
      refine (ih (by omega)).tr ?_ (rrp F (by omega)).le (rrm F c.le_succ h)
      --> ⊢ LB (rr c) (rr (c + 1)) f (K c + ((1 - par 2) / 2 - 2 * par 9) * Dc c w w')
      have p := F.a2 c h
      --> p : 0 < hh c
      obtain ⟨m, a, b⟩ := cellL F hl (s := 0) (by omega) h d C
      --> m : ℝ → ℝ
      --> a : HI (volume.restrict (Set.Ioc (rr c) (rr (c + 1)))) m (cf (rr c) (rr (c + 1)) (ks 0) (wl l 0 c 0) (wl l 0 c 1) (w (rr c)) (w (rr (c + 1))) (w (rr c)) (w (rr (c + 1))) + (ks 0 - par 9) * Dc c w w')
      --> b : ∀ r ∈ Set.Ioo (rr c) (rr (c + 1)), m r ≤ ks 0 * (w' r - w r / r) ^ 2 + WS l 0 r * w r ^ 2
      obtain ⟨m', a', b'⟩ := cellL F hl (s := 1) (by omega) h (fun r => (d r).fun_sub (lid c (v c) (v (c+1)) r)) (by fun_prop)
      --> m' : ℝ → ℝ
      --> a' : HI (volume.restrict (Set.Ioc (rr c) (rr (c + 1)))) m' (cf (rr c) (rr (c + 1)) (ks 1) (wl l 1 c 0) (wl l 1 c 1) (w (rr c) - li c (v c) (v (c + 1)) (rr c)) (w (rr (c + 1)) - li c (v c) (v (c + 1)) (rr (c + 1))) (w (rr c) - li c (v c) (v (c + 1)) (rr c)) (w (rr (c + 1)) - li c (v c) (v (c + 1)) (rr (c + 1))) + (ks 1 - par 9) * Dc c (fun i => w i - li c (v c) (v (c + 1)) i) fun r => w' r - (v (c + 1) - v c) / hh c)
      --> b' : ∀ r ∈ Set.Ioo (rr c) (rr (c + 1)), m' r ≤ ks 1 * (w' r - (v (c + 1) - v c) / hh c - (w r - li c (v c) (v (c + 1)) r) / r) ^ 2 + WS l 1 r * (w r - li c (v c) (v (c + 1)) r) ^ 2
      have : Dc c (fun r => w r-li c (v c) (v (c+1)) r) (fun r => w' r-(v (c+1)-v c)/hh c) = Dc c w w' := by
        simp only [Dc, li0, li1 p]; congr 1; ext r; /-> r : ℝ  ⊢ (w' r - (v (c + 1) - v c) / hh c - (w (rr (c + 1)) - v (c + 1) - (w (rr c) - v c)) / hh c) ^ 2 = (w' r - (w (rr (c + 1)) - w (rr c)) / hh c) ^ 2 -/ ring
      refine LB.of ((a.add a').cg (fun _ => rfl) ?_) fun r m => (add_le_add (b r m) (b' r m)).trans_eq ?_
      · rw [this]; simp [K, sum_range_succ, li0, li1 p, ks]; ring
      --> a : HI (volume.restrict (Set.Ioc (rr c) (rr (c + 1)))) m✝ (cf (rr c) (rr (c + 1)) (ks 0) (wl l 0 c 0) (wl l 0 c 1) (w (rr c)) (w (rr (c + 1))) (w (rr c)) (w (rr (c + 1))) + (ks 0 - par 9) * Dc c w w')
      --> b : ∀ r ∈ Set.Ioo (rr c) (rr (c + 1)), m✝ r ≤ ks 0 * (w' r - w r / r) ^ 2 + WS l 0 r * w r ^ 2;  r : ℝ
      --> m : r ∈ Set.Ioo (rr c) (rr (c + 1))
      --> ⊢ ks 0 * (w' r - w r / r) ^ 2 + WS l 0 r * w r ^ 2 + (ks 1 * (w' r - (v (c + 1) - v c) / hh c - (w r - li c (v c) (v (c + 1)) r) / r) ^ 2 + WS l 1 r * (w r - li c (v c) (v (c + 1)) r) ^ 2) = f r
      · have e : g =ᶠ[nhds r] li c (v c) (v (c+1)) := Filter.eventually_of_mem (Ioo_mem_nhds m.1 m.2) fun s k => pli F v0 h k.1.le k.2.le
        simp only [f, dns, e.deriv_eq, e.eq_of_nhds, (lid ..).deriv]
  refine ⟨_, A 1400 le_rfl, ?_⟩
  --> ⊢ 0 ≤ -3 * (w (rr 0) * w (rr 0)) + ∑ c ∈ range 1400, (K c + ((1 - par 2) / 2 - 2 * par 9) * Dc c w w') + …
  have D0 (c) (m : c ∈ range 1400) : 0 ≤ Dc c w w' := intervalIntegral.integral_nonneg (rrm F c.le_succ (mem_range.1 m)) fun _ _ => sq_nonneg _
  have E (a) (m : a ∈ range 12) : (y a-∑ c ∈ range 1400, ms c (eta l a c) (eta l a (c+1)) (w (rr c)) (w (rr (c+1))))^2 ≤ (∑ c ∈ range 1400, er l a c)*∑ c ∈ range 1400, Dc c w w' := by
    rw [hy, plI F (F.a4 l hl a (mem_range.1 m)) Z, ← sum_sub_distrib]
    --> ⊢ (∑ x ∈ range 1400, ((∫ (r : ℝ) in rr x..rr (x + 1), li x (eta l a x) (eta l a (x + 1)) r * w r) - ms x (eta l a x) (eta l a (x + 1)) (w (rr x)) (w (rr (x + 1))))) ^ 2 ≤ …
    exact sum_sq_le_sum_mul_sum_of_sq_le_mul _ (fun c m => by have := F.a2 c (mem_range.1 m); unfold er; positivity) D0 fun c m => cellE (F.a2 c (mem_range.1 m)) d C _ _
  have E := mul_le_mul_of_nonneg_left (sum_le_sum E) (F.p 10).le
  --> E : par 10 * ∑ i ∈ range 12, (y i - ∑ c ∈ range 1400, ms c (eta l i c) (eta l i (c + 1)) (w (rr c)) (w (rr (c + 1)))) ^ 2 ≤ par 10 * ∑ i ∈ range 12, (∑ c ∈ range 1400, er l i c) * ∑ c ∈ range 1400, Dc c w w'
  rw [← sum_mul] at E
  --> E : … ≤ par 10 * ((∑ i ∈ range 12, ∑ c ∈ range 1400, er l i c) * ∑ c ∈ range 1400, Dc c w w')
  have := matQ F hl (fun c => w (rr c)) y
  --> this : 0 ≤ (∑ c ∈ range 1400, ∑ s ∈ range 2, have z := fun c => w (rr c) - ↑s * ∑ a ∈ range 8, eta l a c * y a; cf (rr c) (rr (c + 1)) (ks s) (wl l s c 0) (wl l s c 1) (z c) (z (c + 1)) (z c) (z (c + 1))) - 3 * (w (rr 0) * w (rr 0)) + par 10 * ∑ a ∈ range 12, (y a - ∑ c ∈ range 1400, ms c (eta l a c) (eta l a (c + 1)) (w (rr c)) (w (rr (c + 1)))) ^ 2 + ∑ a ∈ range 3, y (8 + a) ^ 2 + dl 0 l * y 11 ^ 2
  rw [sum_add_distrib, ← mul_sum]; simp only [K, v] at this ⊢
  --> this : 0 ≤ ∑ x ∈ range 1400, ∑ x_1 ∈ range 2, cf (rr x) (rr (x + 1)) (ks x_1) (wl l x_1 x 0) (wl l x_1 x 1) (w (rr x) - ↑x_1 * ∑ a ∈ range 8, eta l a x * y a) (w (rr (x + 1)) - ↑x_1 * ∑ a ∈ range 8, eta l a (x + 1) * y a) (w (rr x) - ↑x_1 * ∑ a ∈ range 8, eta l a x * y a) (w (rr (x + 1)) - ↑x_1 * ∑ a ∈ range 8, eta l a (x + 1) * y a) - 3 * (w (rr 0) * w (rr 0)) + … + ∑ a ∈ range 3, y (8 + a) ^ 2 + dl 0 l * y 11 ^ 2
  --> ⊢ 0 ≤ -3 * (w (rr 0) * w (rr 0)) + (∑ c ∈ range 1400, ∑ x ∈ range 2, cf (rr c) (rr (c + 1)) (ks x) (wl l x c 0) (wl l x c 1) (w (rr c) - ↑x * ∑ a ∈ range 8, eta l a c * y a) (w (rr (c + 1)) - ↑x * ∑ a ∈ range 8, eta l a (c + 1) * y a) (w (rr c) - ↑x * ∑ a ∈ range 8, eta l a c * y a) (w (rr (c + 1)) - ↑x * ∑ a ∈ range 8, eta l a (c + 1) * y a) + ((1 - par 2) / 2 - 2 * par 9) * ∑ i ∈ range 1400, Dc i w w') + …
  linarith only [this, E, mul_le_mul_of_nonneg_right (F.a9 l hl) (sum_nonneg D0)]

end SR
section SB
open Numerics attribute [local irreducible] pl
def nz (x : Space) : Space := ‖x‖⁻¹ • x
def ob (v : ℕ → ℝ) (m : Fin 16) (x : Space) : ℝ := pl v ‖x‖/‖x‖*YY m (nz x)
lemma nrw {r : ℝ} (h : 0 < r) (w : Sp) : ‖r • w.1‖ = r := by simp [norm_smul, h.le]
lemma nzw {r : ℝ} (h : 0 < r) (w : Sp) : nz (r • w.1) = w := by rw [nz, nrw h, inv_smul_smul₀ h.ne']
lemma obw {r : ℝ} (h : 0 < r) (v m) (w : Sp) : ob v m (r • w.1) = pl v r/r*YY m w := by rw [ob, nrw h, nzw h]
section
variable {X : Type} [PseudoMetricSpace X]
lemma llmul {f g : X → ℝ} (a : LocallyLipschitz f) (b : LocallyLipschitz g) : LocallyLipschitz fun x => f x*g x :=
  (contDiff_mul (𝕜 := ℝ) (𝔸 := ℝ) (n := 1)).locallyLipschitz.comp (a.prodMk b)
lemma lsum {ι : Type} (s : Finset ι) (c : ι → ℝ) {f : ι → X → ℝ} (h : ∀ i ∈ s, ∃ C, LipschitzWith C (f i)) : ∃ C, LipschitzWith C fun x => ∑ i ∈ s, c i*f i x := by
  classical
  induction s using Finset.induction_on with
  --> h : ∀ i ∈ ∅, ∃ C, LipschitzWith C (f i)  ⊢ ∃ C, LipschitzWith C fun x => ∑ i ∈ ∅, c i * f i x
  | empty => exact ⟨0, by simp⟩
  | insert a s n ih =>
    --> a : ι;  n : a ∉ s
    --> ih : (∀ i ∈ s, ∃ C, LipschitzWith C (f i)) → ∃ C, LipschitzWith C fun x => ∑ i ∈ s, c i * f i x
    --> h : ∀ i ∈ insert a s, ∃ C, LipschitzWith C (f i)
    --> ⊢ ∃ C, LipschitzWith C fun x => ∑ i ∈ insert a s, c i * f i x
    obtain ⟨C, p⟩ := h a (by simp)
    --> C : NNReal;  p : LipschitzWith C (f a)
    obtain ⟨D, q⟩ := ih fun i k => h i (by simp [k])
    --> D : NNReal;  q : LipschitzWith D fun x => ∑ i ∈ s, c i * f i x
    simp only [sum_insert n]
    --> ⊢ ∃ C, LipschitzWith C fun x => c a * f a x + ∑ i ∈ s, c i * f i x
    exact ⟨_, ((lipschitzWith_smul (c a)).comp p).add q⟩
end
lemma pll (v) : ∃ C, LipschitzWith C (pl v) :=
  by unfold pl; /-> ⊢ ∃ C, LipschitzWith C fun r => ∑ i ∈ range 1400, (v (i + 1) - v i) / hh i * (min r (rr (i + 1)) - min r (rr i)) -/ exact lsum _ _ fun i _ => ⟨_, (LipschitzWith.id.min_const (rr (i+1))).sub (LipschitzWith.id.min_const (rr i))⟩
lemma obl (F : Facts) (v m) : LocallyLipschitz (ob v m) := by
  intro x
  --> x : Space  ⊢ ∃ K, ∃ t ∈ nhds x, LipschitzOnWith K (ob v m) t
  by_cases h : x = 0
  --> h : x = 0
  · refine ⟨0, Metric.ball x (rr 0), Metric.ball_mem_nhds _ (rrp F (by simp)), fun a p b q => ?_⟩
    --> a : Space;  p : a ∈ Metric.ball x (rr 0);  b : Space;  q : b ∈ Metric.ball x (rr 0)
    --> ⊢ edist (ob v m a) (ob v m b) ≤ ↑0 * edist a b
    simp [h] at p q
    --> p : ‖a‖ < rr 0;  q : ‖b‖ < rr 0
    simp [ob, pl0 F v p.le, pl0 F v q.le]
  --> h : ¬x = 0
  have n : ContDiffAt ℝ 1 (fun p : ℝ × Space => ‖p.2‖) (pl v ‖x‖, x) := contDiffAt_snd.norm ℝ h
  have z := norm_ne_zero_iff.2 h
  --> z : ‖x‖ ≠ 0
  have : ContDiffAt ℝ 1 (fun p : ℝ × Space => p.1/‖p.2‖*YY m (nz p.2)) (pl v ‖x‖, x) :=
    (contDiffAt_fst.div n z).mul (((smc (YS m)).of_le (by simp)).comp_contDiffAt _ ((n.inv z).smul contDiffAt_snd))
  obtain ⟨K, t, a, b⟩ := this.exists_lipschitzOnWith
  --> K : NNReal;  t : Set (ℝ × Space);  a : t ∈ nhds (pl v ‖x‖, x)
  --> b : LipschitzOnWith K (fun p => p.1 / ‖p.2‖ * YY m (nz p.2)) t
  obtain ⟨C, l⟩ := pll v
  --> C : NNReal;  l : LipschitzWith C (pl v)
  have l := (l.comp (lipschitzWith_one_norm (E := Space))).prodMk LipschitzWith.id
  --> l : LipschitzWith (max (C * 1) 1) fun x => ((pl v ∘ Norm.norm) x, id x)
  have k := b.comp l.lipschitzOnWith (Set.mapsTo_preimage _ _)
  --> k : LipschitzOnWith (K * max (C * 1) 1) ((fun p => p.1 / ‖p.2‖ * YY m (nz p.2)) ∘ fun x => ((pl v ∘ Norm.norm) x, id x)) ((fun x => ((pl v ∘ Norm.norm) x, id x)) ⁻¹' t)
  exact ⟨_, _, l.continuous.continuousAt.preimage_mem_nhds a, k⟩
lemma llc {f : Space → ℝ} (l : LocallyLipschitz f) {R} (z : ∀ x, R < ‖x‖ → f x = 0) : HasCompactSupport f ∧ ∃ C, LipschitzWith C f := by
  have s : HasCompactSupport f := .intro (isCompact_closedBall 0 R) fun x h => z x (by simpa using h)
  obtain ⟨M, b⟩ := l.continuous.bounded_above_of_compact_support s
  --> M : ℝ;  b : ∀ (x : Space), ‖f x‖ ≤ M
  obtain ⟨K, k⟩ := l.locallyLipschitzOn.exists_lipschitzOnWith_of_compact (isCompact_closedBall (0:Space) (R+1))
  --> K : NNReal;  k : LipschitzOnWith K f (Metric.closedBall 0 (R + 1))
  have M0 := (norm_nonneg _).trans (b 0)
  --> M0 : 0 ≤ M
  refine ⟨s, _, LipschitzWith.of_dist_le' (K := K+2*M) fun x y => ?_⟩
  --> x y : Space  ⊢ dist (f x) (f y) ≤ (↑K + 2 * M) * dist x y
  have K0 := K.coe_nonneg
  --> K0 : 0 ≤ ↑K
  have d : 0 ≤ dist x y := dist_nonneg
  by_cases h : 1 ≤ dist x y
  --> h : 1 ≤ dist x y
  · nlinarith [dist_le_norm_add_norm (f x) (f y), b x, b y]
  --> h : ¬1 ≤ dist x y
  by_cases g : R < ‖x‖ ∧ R < ‖y‖
  --> g : R < ‖x‖ ∧ R < ‖y‖
  · rw [z x g.1, z y g.2, dist_self]; /-> ⊢ 0 ≤ (↑K + 2 * M) * dist x y -/ positivity
  --> g : ¬(R < ‖x‖ ∧ R < ‖y‖)
  have t := abs_le.1 (abs_norm_sub_norm_le x y)
  --> t : -‖x - y‖ ≤ ‖x‖ - ‖y‖ ∧ ‖x‖ - ‖y‖ ≤ ‖x - y‖
  rw [← dist_eq_norm] at t
  --> t : -dist x y ≤ ‖x‖ - ‖y‖ ∧ ‖x‖ - ‖y‖ ≤ dist x y
  nlinarith [k.dist_le_mul x (by simp; grind) y (by simp; /-> ⊢ ‖y‖ ≤ R + 1 -/ grind)]
lemma obd {r : ℝ} (h : 0 < r) {v} (d : DifferentiableAt ℝ (pl v) r) (m) (w : Sp) : ∃ D : Space →L[ℝ] ℝ, HasFDerivAt (ob v m) D (r • w.1) ∧
    D w = (deriv (pl v) r-pl v r/r)/r*YY m w ∧ ∀ k, D (JJ k w) = pl v r/r*fderiv ℝ (YY m) w (JJ k w)/r := by
  have n : HasFDerivAt (fun x : Space => ‖x‖) (innerSL ℝ w.1) (r • w.1) := by
    have := (hasStrictFDerivAt_norm_sq (r • w.1)).hasFDerivAt.sqrt (by rw [nrw h]; /-> ⊢ r ^ 2 ≠ 0 -/ positivity)
    --> this : HasFDerivAt (fun y => √(‖y‖ ^ 2)) ((1 / (2 * √(‖r • ↑w‖ ^ 2))) • 2 • (innerSL ℝ) (r • ↑w)) (r • ↑w)
    simp only [sqrt_sq (norm_nonneg _)] at this
    --> this : HasFDerivAt (fun y => ‖y‖) ((1 / (2 * ‖r • ↑w‖)) • 2 • (innerSL ℝ) (r • ↑w)) (r • ↑w)
    refine this.congr_fderiv ?_
    --> ⊢ (1 / (2 * ‖r • ↑w‖)) • 2 • (innerSL ℝ) (r • ↑w) = (innerSL ℝ) ↑w
    rw [nrw h]; ext x; simp; /-> x : Space  ⊢ r⁻¹ * 2⁻¹ * (2 * (r * inner ℝ (↑w) x)) = inner ℝ (↑w) x -/ field_simp
  have a := (d.hasDerivAt.fun_div (hasDerivAt_id' r) h.ne').comp_hasFDerivAt_of_eq _ n (nrw h w).symm
  --> a : HasFDerivAt ((fun y => pl v y / y) ∘ fun x => ‖x‖) (((deriv (pl v) r * r - pl v r * 1) / r ^ 2) • (innerSL ℝ) ↑w) (r • ↑w)
  have b : HasFDerivAt nz _ _ := ((hasDerivAt_inv h.ne').comp_hasFDerivAt_of_eq _ n (nrw h w).symm).smul (hasFDerivAt_id _)
  --> b : HasFDerivAt nz (((fun y => y⁻¹) ∘ fun x => ‖x‖) (r • ↑w) • ContinuousLinearMap.id ℝ Space + (-(r ^ 2)⁻¹ • (innerSL ℝ) ↑w).smulRight (r • ↑w)) (r • ↑w)
  have c : HasFDerivAt (YY m) (fderiv ℝ (YY m) w) (nz (r • w.1)) := by rw [nzw h]; /-> ⊢ HasFDerivAt (YY m) (fderiv ℝ (YY m) ↑w) ↑w -/ exact (smd (YS m) _).hasFDerivAt
  refine ⟨_, a.mul (c.comp _ b), ?_, fun k => ?_⟩
  --> ⊢ (((fun y => pl v y / y) ∘ fun x => ‖x‖) (r • ↑w) • fderiv ℝ (YY m) ↑w ∘SL (((fun y => y⁻¹) ∘ fun x => ‖x‖) (r • ↑w) • ContinuousLinearMap.id ℝ Space + (-(r ^ 2)⁻¹ • (innerSL ℝ) ↑w).smulRight (r • ↑w)) + YY m (nz (r • ↑w)) • ((deriv (pl v) r * r - pl v r * 1) / r ^ 2) • (innerSL ℝ) ↑w) ↑w = …
  · have : r⁻¹ = (r^2)⁻¹*r := by field_simp
    simp [nrw h, nzw h]; field_simp; /-> ⊢ pl v r * (fderiv ℝ (YY m) ↑w) ↑w * (1 + -1) + YY m ↑w * (r * deriv (pl v) r - pl v r) = YY m ↑w * (r * deriv (pl v) r - pl v r) -/ ring
  --> k : Fin 3
  --> ⊢ (((fun y => pl v y / y) ∘ fun x => ‖x‖) (r • ↑w) • fderiv ℝ (YY m) ↑w ∘SL (((fun y => y⁻¹) ∘ fun x => ‖x‖) (r • ↑w) • ContinuousLinearMap.id ℝ Space + (-(r ^ 2)⁻¹ • (innerSL ℝ) ↑w).smulRight (r • ↑w)) + YY m (nz (r • ↑w)) • ((deriv (pl v) r * r - pl v r * 1) / r ^ 2) • (innerSL ℝ) ↑w) (JJ k ↑w) = …
  · have : inner ℝ w.1 (JJ k w) = 0 := by simp [JJ, inner_sub_right, inner_smul_right, ee, EuclideanSpace.inner_single_right]; /-> ⊢ (↑w).ofLp (k + 1) * (↑w).ofLp (k + 2) - (↑w).ofLp (k + 2) * (↑w).ofLp (k + 1) = 0 -/ ring
    simp [nrw h, nzw h, this]; /-> ⊢ pl v r / r * (r⁻¹ * (fderiv ℝ (YY m) ↑w) (JJ k ↑w)) = pl v r / r * (fderiv ℝ (YY m) ↑w) (JJ k ↑w) / r -/ ring
lemma grw (q x) (w : Sp) : gr q x = fderiv ℝ q x w^2+∑ k, fderiv ℝ q x (JJ k w)^2 := by
  have e : w.1 = ∑ k, w.1 k • ee k := by ext i; fin_cases i <;> simp [Fin.sum_univ_three, ee]
  rw [congrArg (fderiv ℝ q x) e, ← mul_one (gr q x), ← sp1 w]
  simp [gr, JJ, Fin.sum_univ_three]; ring
def BB : Set Space := Metric.closedBall 0 (rr 1400)
lemma BBm : MeasurableSet BB := measurableSet_closedBall
lemma BBe {x} : x ∈ BB ↔ ‖x‖ ≤ rr 1400 := by simp [BB]
lemma BBi {f : Space → ℝ} (c : Continuous f) : IntegrableOn f BB := c.continuousOn.integrableOn_compact (isCompact_closedBall _ _)
lemma pb0 {f : Space → ℝ} (i : IntegrableOn f BB) : HI (volume.restrict (Set.Ioc 0 (rr 1400))) (fun r => r^2*∫ w, f (r • w.1) ∂sig) (∫ x in BB, f x) := by
  have := (HI.of (i.integrable_indicator BBm)).pol.ae (g := (Set.Iic (rr 1400)).indicator fun r => r^2*∫ w, f (r • w.1) ∂sig) (by
    --> ⊢ ∀ᵐ (x : ℝ) ∂volume.restrict (Set.Ioi 0), x ^ 2 * ∫ (w : ↑Sp), BB.indicator f (x • ↑w) ∂sig = (Set.Iic (rr 1400)).indicator … x
    filter_upwards [ae_restrict_mem measurableSet_Ioi] with r h
    --> r : ℝ;  h : r ∈ Set.Ioi 0
    --> ⊢ r ^ 2 * ∫ (w : ↑Sp), BB.indicator f (r • ↑w) ∂sig = (Set.Iic (rr 1400)).indicator … r
    by_cases k : r ≤ rr 1400 <;> simp [Set.indicator, BBe, nrw h, k])
  --> this : HI (volume.restrict (Set.Ioi 0)) ((Set.Iic (rr 1400)).indicator fun r => r ^ 2 * ∫ (w : ↑Sp), f (r • ↑w) ∂sig) (∫ (x : Space), BB.indicator f x)
  obtain ⟨a, b⟩ := this
  --> a : Integrable ((Set.Iic (rr 1400)).indicator fun r => r ^ 2 * ∫ (w : ↑Sp), f (r • ↑w) ∂sig) (volume.restrict (Set.Ioi 0))
  --> b : ∫ (x : ℝ) in Set.Ioi 0, (Set.Iic (rr 1400)).indicator (fun r => r ^ 2 * ∫ (w : ↑Sp), f (r • ↑w) ∂sig) x = ∫ (x : Space), BB.indicator f x
  rw [integrable_indicator_iff measurableSet_Iic, IntegrableOn] at a
  --> a : Integrable (fun r => …) ((volume.restrict (Set.Ioi 0)).restrict (Set.Iic (rr 1400)))
  rw [integral_indicator measurableSet_Iic, integral_indicator BBm] at b
  --> b : ∫ (x : ℝ) in Set.Iic (rr 1400), x ^ 2 * ∫ (w : ↑Sp), f (x • ↑w) ∂sig ∂volume.restrict (Set.Ioi 0) = ∫ (x : Space) in BB, f x ∂volume
  rw [Measure.restrict_restrict measurableSet_Iic, Set.Iic_inter_Ioi] at a b
  --> a : Integrable (fun r => r ^ 2 * ∫ (w : ↑Sp), f (r • ↑w) ∂sig) (volume.restrict (Set.Ioc 0 (rr 1400)))
  --> b : ∫ (x : ℝ) in Set.Ioc 0 (rr 1400), x ^ 2 * ∫ (w : ↑Sp), f (x • ↑w) ∂sig = ∫ (x : Space) in BB, f x ∂volume
  exact ⟨a, b⟩
lemma pb1 (F : Facts) {f : Space → ℝ} (c : Continuous f) {g : ℝ → ℝ} (h : ∀ r, 0 < r → r^2*∫ w, f (r • w.1) ∂sig = g r) : ∫ x in BB, f x = ∫ r in 0..rr 1400, g r := by
  rw [← (pb0 (BBi c)).e, intervalIntegral.integral_of_le (rrp F le_rfl).le]
  --> ⊢ ∫ (x : ℝ) in Set.Ioc 0 (rr 1400), x ^ 2 * ∫ (w : ↑Sp), f (x • ↑w) ∂sig = ∫ (x : ℝ) in Set.Ioc 0 (rr 1400), g x ∂volume
  exact setIntegral_congr_fun measurableSet_Ioc fun r k => h r k.1
lemma c1 (F : Facts) : 0 ≤ 1-par 2 := by linarith [F.a3.1, F.a3.2.1]
lemma hil (F : Facts) {r} (h : 0 < r) (k : r < rr 1400) : 0 ≤ 10*(1-par 2)+WW r*r^2 := by
  have c := c1 F
  --> c : 0 ≤ 1 - par 2
  suffices 0 ≤ 10*(1-par 2)/r^2+WW r by have := mul_nonneg this (sq_nonneg r); /-> this✝ : 0 ≤ 10 * (1 - par 2) / r ^ 2 + WW r;  this : 0 ≤ (10 * (1 - par 2) / r ^ 2 + WW r) * r ^ 2 -/ rwa [add_mul, div_mul_cancel₀ _ (by positivity)] at this
  rcases lt_or_ge r (rr 0) with l | l
  --> l : r < rr 0
  · have : 5/r ≤ 10*(1-par 2)/r^2 := by field_simp; /-> ⊢ 5 * r ≤ 10 * (1 - par 2) -/ linarith [F.a3.2.1]
    unfold WW; /-> ⊢ 0 ≤ 10 * (1 - par 2) / r ^ 2 + (par 4 - par 5 - 5 / r + mf (par 0) r) -/ linarith [mf0 F (F.p 0) r, F.p 5, F.a3.2.2.2.2]
  --> l : rr 0 ≤ r
  obtain ⟨i, p, a, b⟩ := cover rr 1400 l k
  --> i : ℕ;  p : i < 1400;  a : rr i ≤ r;  b : r < rr (i + 1)
  obtain ⟨j, q, s, a, b⟩ := sbc F p a b
  --> j : ℕ;  q : j < 64;  s : 0 < sb i j;  a : sb i j ≤ r;  b : r ≤ sb i (j + 1)
  refine (F.a7 i p j q).trans (add_le_add ?_ (w0le F s a b))
  --> ⊢ 10 * (1 - par 2) / sb i (j + 1) ^ 2 ≤ 10 * (1 - par 2) / r ^ 2
  gcongr
lemma shell (F : Facts) {ψ q : Space → ℝ} (c : ContDiff ℝ (⊤:ℕ∞) ψ) (v : Fin 16 → ℕ → ℝ) (e : ∀ x ∈ BB, q x = ψ x-∑ m, ob (v m) m x)
    {r} (h : 0 < r) (k : r < rr 1400) (d : ∀ m, DifferentiableAt ℝ (pl (v m)) r) (u u' : Fin 16 → ℝ)
    (hu : ∀ m, ∫ w, ψ (r • w.1)*YY m w ∂sig = u m) (hu' : ∀ m, ∫ w, fderiv ℝ ψ (r • w.1) w*YY m w ∂sig = u' m) :
    ∑ m, dns (dg m) r (r*u m) (u m+r*u' m) (pl (v m) r) (deriv (pl (v m)) r) ≤ r^2*∫ w, (1/2*gr ψ (r • w.1)-par 2/2*gr q (r • w.1)+WW ‖r • w.1‖*ψ (r • w.1)^2) ∂sig := by
  have c0 := c.continuous
  --> c0 : Continuous ψ
  have c' := c.continuous_fderiv (by simp)
  --> c' : Continuous (fderiv ℝ ψ)
  have b0 := bess (f := fun w => ψ (r • w.1)) (by fun_prop)
  --> b0 : ∀ (g : Fin 16 → ℝ), HI sig (fun w => (ψ (r • ↑w) - ∑ m, g m * YY m ↑w) ^ 2) (∫ (w : ↑Sp), ψ (r • ↑w) ^ 2 ∂sig + ∑ m, (g m ^ 2 - 2 * g m * ∫ (w : ↑Sp), ψ (r • ↑w) * YY m ↑w ∂sig))
  have b1 := bess (f := fun w => fderiv ℝ ψ (r • w.1) w) (by fun_prop)
  --> b1 : ∀ (g : Fin 16 → ℝ), HI sig (fun w => ((fderiv ℝ ψ (r • ↑w)) ↑w - ∑ m, g m * YY m ↑w) ^ 2) (∫ (w : ↑Sp), (fderiv ℝ ψ (r • ↑w)) ↑w ^ 2 ∂sig + ∑ m, (g m ^ 2 - 2 * g m * ∫ (w : ↑Sp), (fderiv ℝ ψ (r • ↑w)) ↑w * YY m ↑w ∂sig))
  obtain ⟨E, i, p, j⟩ := poin (f := fun x => ψ (r • x)) (by fun_prop)
  --> E : ℝ;  i : HI sig (fun w => ∑ k, (fderiv ℝ (fun x => ψ (r • x)) ↑w) (JJ k ↑w) ^ 2) E
  --> p : 20 * ∫ (w : ↑Sp), ψ (r • ↑w) ^ 2 ∂sig + ∑ m, (lm (dg m) - 20) * (∫ (w : ↑Sp), ψ (r • ↑w) * YY m ↑w ∂sig) ^ 2 ≤ E
  --> j : ∀ (g : Fin 16 → ℝ), HI sig (fun w => ∑ k, ((fderiv ℝ (fun x => ψ (r • x)) ↑w) (JJ k ↑w) - ∑ m, g m * (fderiv ℝ (YY m) ↑w) (JJ k ↑w)) ^ 2) (E + ∑ m, lm (dg m) * (g m ^ 2 - 2 * g m * ∫ (w : ↑Sp), ψ (r • ↑w) * YY m ↑w ∂sig))
  simp only [hu, hu', fderiv_comp_smul, ContinuousLinearMap.smul_apply, smul_eq_mul] at b0 b1 i p j
  --> b0 : ∀ (g : Fin 16 → ℝ), HI sig … (∫ (w : ↑Sp), ψ (r • ↑w) ^ 2 ∂sig + ∑ x, (g x ^ 2 - 2 * g x * u x))
  --> b1 : ∀ (g : Fin 16 → ℝ), HI sig … (… + ∑ x, (g x ^ 2 - 2 * g x * u' x))
  --> i : HI sig (fun w => ∑ x, (r * (fderiv ℝ ψ (r • ↑w)) (JJ x ↑w)) ^ 2) E
  --> p : 20 * ∫ (w : ↑Sp), ψ (r • ↑w) ^ 2 ∂sig + ∑ x, (lm (dg x) - 20) * u x ^ 2 ≤ E
  --> j : ∀ (g : Fin 16 → ℝ), HI sig (fun w => ∑ x, (r * (fderiv ℝ ψ (r • ↑w)) (JJ x ↑w) - ∑ m, g m * (fderiv ℝ (YY m) ↑w) (JJ x ↑w)) ^ 2) (E + ∑ x, lm (dg x) * (g x ^ 2 - 2 * g x * u x))
  let a m := (deriv (pl (v m)) r-pl (v m) r/r)/r
  let b m := pl (v m) r/r
  have I := ((((b1 0).add (i.mul (1/r^2))).mul (1/2)).sub (((b1 a).add ((j b).mul (1/r^2))).mul (par 2/2))).add ((b0 0).mul (WW r))
  rw [(I.cg (g := fun w => 1/2*gr ψ (r • w.1)-par 2/2*gr q (r • w.1)+WW ‖r • w.1‖*ψ (r • w.1)^2) (fun w => ?_) rfl).e]
  --> ⊢ … ≤ r ^ 2 * (1 / 2 * (∫ (w : ↑Sp), (fderiv ℝ ψ (r • ↑w)) ↑w ^ 2 ∂sig + ∑ x, (0 x ^ 2 - 2 * 0 x * u' x) + 1 / r ^ 2 * E) - par 2 / 2 * (∫ (w : ↑Sp), (fderiv ℝ ψ (r • ↑w)) ↑w ^ 2 ∂sig + ∑ x, (a x ^ 2 - 2 * a x * u' x) + 1 / r ^ 2 * (E + ∑ x, lm (dg x) * (b x ^ 2 - 2 * b x * u x))) + WW r * (∫ (w : ↑Sp), ψ (r • ↑w) ^ 2 ∂sig + ∑ x, (0 x ^ 2 - 2 * 0 x * u x)))
  · have n0 := mul_nonneg (hil F h k) ((b0 u).nn (.of_forall fun _ => sq_nonneg _))
    --> n0 : 0 ≤ (10 * (1 - par 2) + WW r * r ^ 2) * (∫ (w : ↑Sp), ψ (r • ↑w) ^ 2 ∂sig + ∑ x, (u x ^ 2 - 2 * u x * u x))
    have n1 := mul_nonneg (mul_nonneg (c1 F) (sq_nonneg r)) ((b1 u').nn (.of_forall fun _ => sq_nonneg _))
    --> n1 : 0 ≤ (1 - par 2) * r ^ 2 * (∫ (w : ↑Sp), (fderiv ℝ ψ (r • ↑w)) ↑w ^ 2 ∂sig + ∑ x, (u' x ^ 2 - 2 * u' x * u' x))
    have n2 := mul_le_mul_of_nonneg_left p (c1 F)
    --> n2 : (1 - par 2) * (20 * ∫ (w : ↑Sp), ψ (r • ↑w) ^ 2 ∂sig + ∑ x, (lm (dg x) - 20) * u x ^ 2) ≤ (1 - par 2) * E
    have (m : Fin 16) : dns (dg m) r (r*u m) (u m+r*u' m) (pl (v m) r) (deriv (pl (v m)) r) =
        (1-par 2)/2*((lm (dg m)-20)*u m^2)+(-(10*(1-par 2)+WW r*r^2))*(u m^2-2*u m*u m)+(-(1-par 2)/2*r^2)*(u' m^2-2*u' m*u' m)+(-par 2/2*r^2)*(a m^2-2*a m*u' m)+(-par 2/2)*(lm (dg m)*(b m^2-2*b m*u m)) := by
      norm_num [dns, WS, ks, a, b]; field_simp; ring
    simp only [this, sum_add_distrib, ← mul_sum, Pi.zero_apply, zero_pow two_ne_zero, mul_zero, zero_mul, sub_self, sum_const_zero, add_zero]
    have (A B C D : ℝ) : r^2*(1/2*(A+1/r^2*E)-par 2/2*(B+1/r^2*C)+D) = r^2*(A/2-par 2/2*B+D)+E/2-par 2/2*C := by field_simp; /-> ⊢ r ^ 2 * A + E - par 2 * (r ^ 2 * B + C) + r ^ 2 * 2 * D = r ^ 2 * (A - par 2 * B + 2 * D) + E - par 2 * C -/ ring
    rw [this]; linarith
  --> w : ↑Sp
  --> ⊢ 1 / 2 * (((fderiv ℝ ψ (r • ↑w)) ↑w - ∑ m, 0 m * YY m ↑w) ^ 2 + 1 / r ^ 2 * ∑ x, (r * (fderiv ℝ ψ (r • ↑w)) (JJ x ↑w)) ^ 2) - par 2 / 2 * (((fderiv ℝ ψ (r • ↑w)) ↑w - ∑ m, a m * YY m ↑w) ^ 2 + 1 / r ^ 2 * ∑ x, (r * (fderiv ℝ ψ (r • ↑w)) (JJ x ↑w) - ∑ m, b m * (fderiv ℝ (YY m) ↑w) (JJ x ↑w)) ^ 2) + WW r * (ψ (r • ↑w) - ∑ m, 0 m * YY m ↑w) ^ 2 = …
  choose D x y z using fun m => obd h (d m) m w
  --> D : Fin 16 → Space →L[ℝ] ℝ;  x : ∀ (m : Fin 16), HasFDerivAt (ob (v m) m) (D m) (r • ↑w)
  --> y : ∀ (m : Fin 16), (D m) ↑w = (deriv (pl (v m)) r - pl (v m) r / r) / r * YY m ↑w
  --> z : ∀ (m : Fin 16) (k : Fin 3), (D m) (JJ k ↑w) = pl (v m) r / r * (fderiv ℝ (YY m) ↑w) (JJ k ↑w) / r
  have := (((c.differentiable (by simp) _).hasFDerivAt.fun_sub (HasFDerivAt.fun_sum (u := univ) fun m _ => x m)).congr_of_eventuallyEq (f₁ := q)
    (Filter.eventuallyEq_of_mem (Metric.closedBall_mem_nhds_of_mem (by simpa [nrw h] using k)) e)).fderiv
  --> this : fderiv ℝ q (r • ↑w) = fderiv ℝ ψ (r • ↑w) - ∑ i, D i
  rw [grw _ _ w, grw _ _ w, this, nrw h]
  --> ⊢ … = 1 / 2 * ((fderiv ℝ ψ (r • ↑w)) ↑w ^ 2 + ∑ k, (fderiv ℝ ψ (r • ↑w)) (JJ k ↑w) ^ 2) - par 2 / 2 * ((fderiv ℝ ψ (r • ↑w) - ∑ i, D i) ↑w ^ 2 + ∑ k, (fderiv ℝ ψ (r • ↑w) - ∑ i, D i) (JJ k ↑w) ^ 2) + WW r * ψ (r • ↑w) ^ 2
  simp only [ContinuousLinearMap.sub_apply, ContinuousLinearMap.sum_apply, y, z, ← sum_div, a, b, Pi.zero_apply, zero_mul, sum_const_zero, sub_zero]
  have s (A B : ℝ) : (A-B/r)^2 = 1/r^2*(r*A-B)^2 := by field_simp
  simp only [s, mul_pow, ← mul_sum, one_div, inv_mul_cancel_left₀ (pow_ne_zero 2 h.ne')]
lemma ball1 (F : Facts) {ψ q : Space → ℝ} (c : ContDiff ℝ (⊤:ℕ∞) ψ) (y : Fin 16 → ℕ → ℝ) (hy : ∀ m a, y m a = ∫ x in BB, ob (eta (dg m) a) m x*ψ x)
    (e : ∀ x ∈ BB, q x = ψ x-∑ m, ∑ a ∈ range 8, y m a*ob (eta (dg m) a) m x)
    (i : Integrable fun x => 1/2*gr ψ x-par 2/2*gr q x+WW ‖x‖*ψ x^2) :
    0 ≤ (∫ x in BB, (1/2*gr ψ x-par 2/2*gr q x+WW ‖x‖*ψ x^2))+(∑ m, ∑ a ∈ range 3, y m (8+a)^2+y 0 11^2) := by
  have c0 := c.continuous
  --> c0 : Continuous ψ
  have c' := c.continuous_fderiv (by simp)
  --> c' : Continuous (fderiv ℝ ψ)
  have cy (m) : Continuous (YY m) := (smc (YS m)).continuous
  let u (m : Fin 16) (r : ℝ) := ∫ w, ψ (r • w.1)*YY m w ∂sig
  let u' (m : Fin 16) (r : ℝ) := ∫ w, fderiv ℝ ψ (r • w.1) w*YY m w ∂sig
  have d (m r) : HasDerivAt (u m) (u' m r) r := by
    refine spder (g := fun r w => fderiv ℝ ψ (r • w.1) w*YY m w) (by fun_prop) (by fun_prop) (fun t w => HasDerivAt.mul_const ?_ _) r
    --> t : ℝ;  w : ↑Sp  ⊢ HasDerivAt (fun r => ψ (r • ↑w)) ((fderiv ℝ ψ (t • ↑w)) ↑w) t
    exact (c.differentiable (by simp) _).hasFDerivAt.comp_hasDerivAt t (by simpa using (hasDerivAt_id t).smul_const w.1)
  have cu (m) : Continuous (u m) := continuous_iff_continuousAt.2 fun r => (d m r).continuousAt
  have cu' (m) : Continuous (u' m) := by
    simpa using continuous_parametric_integral_of_continuous (μ := sig) (f := fun (r : ℝ) w => fderiv ℝ ψ (r • w.1) w*YY m w) (by fun_prop) isCompact_univ
  have R (m : Fin 16) := radial F (dg4 m) (w := fun r => r*u m r) (w' := fun r => u m r+r*u' m r)
    (fun r => by simpa using (hasDerivAt_id' r).fun_mul (d m r)) ((cu m).add (continuous_id.mul (cu' m))) (by simp) (y m) (fun a => by
      --> m : Fin 16;  a : ℕ  ⊢ y m a = ∫ (r : ℝ) in 0..rr 1400, pl (eta (dg m) a) r * (r * u m r)
      rw [hy]; refine pb1 F ((obl F _ m).continuous.fun_mul c0) fun r h => ?_
      --> r : ℝ;  h : 0 < r
      --> ⊢ r ^ 2 * ∫ (w : ↑Sp), ob (eta (dg m) a) m (r • ↑w) * ψ (r • ↑w) ∂sig = pl (eta (dg m) a) r * (r * u m r)
      simp only [u, obw h, ← integral_const_mul]; congr 1; ext w; /-> w : ↑Sp  ⊢ r ^ 2 * (pl (eta (dg m) a) r / r * YY m ↑w * ψ (r • ↑w)) = pl (eta (dg m) a) r * (r * (ψ (r • ↑w) * YY m ↑w)) -/ field_simp)
  --> R : ∀ (m : Fin 16), have g := pl fun c => ∑ a ∈ range 8, eta (dg m) a c * y m a; ∃ v, LB 0 (rr 1400) (fun r => dns (dg m) r (r * u m r) (u m r + r * u' m r) (g r) (deriv g r)) v ∧ 0 ≤ v + (∑ a ∈ range 3, y m (8 + a) ^ 2 + dl 0 (dg m) * y m 11 ^ 2)
  choose v L P using R
  --> v : Fin 16 → ℝ
  --> L : ∀ (m : Fin 16), LB 0 (rr 1400) (fun r => dns (dg m) r (r * u m r) (u m r + r * u' m r) (pl (fun c => ∑ a ∈ range 8, eta (dg m) a c * y m a) r) (deriv (pl fun c => ∑ a ∈ range 8, eta (dg m) a c * y m a) r)) (v m)
  --> P : ∀ (m : Fin 16), 0 ≤ v m + (∑ a ∈ range 3, y m (8 + a) ^ 2 + dl 0 (dg m) * y m 11 ^ 2)
  choose M I L using L
  --> M : Fin 16 → ℝ → ℝ;  I : ∀ (m : Fin 16), HI (volume.restrict (Set.Ioc 0 (rr 1400))) (M m) (v m)
  --> L : ∀ (m : Fin 16), ∀ᵐ (r : ℝ), r ∈ Set.Ioc 0 (rr 1400) → M m r ≤ … r
  have := (HI.sum univ fun m _ => I m).le (pb0 i.integrableOn) (by
    --> ⊢ ∀ᵐ (x : ℝ) ∂volume.restrict (Set.Ioc 0 (rr 1400)), ∑ i, M i x ≤ x ^ 2 * ∫ (w : ↑Sp), 1 / 2 * gr ψ (x • ↑w) - par 2 / 2 * gr q (x • ↑w) + WW ‖x • ↑w‖ * ψ (x • ↑w) ^ 2 ∂sig
    rw [ae_restrict_iff' measurableSet_Ioc]
    --> ⊢ ∀ᵐ (x : ℝ), x ∈ Set.Ioc 0 (rr 1400) → …
    filter_upwards [ae_all_iff.2 L, volume.ae_ne (rr 1400), ae_all_iff.2 fun m : Fin 16 => (pll fun c => ∑ a ∈ range 8, eta (dg m) a c*y m a).choose_spec.ae_differentiableAt (μ := volume)] with r l n d h
    --> r : ℝ
    --> l : ∀ (i : Fin 16), r ∈ Set.Ioc 0 (rr 1400) → M i r ≤ dns (dg i) r (r * u i r) (u i r + r * u' i r) (pl (fun c => ∑ a ∈ range 8, eta (dg i) a c * y i a) r) (deriv (pl fun c => ∑ a ∈ range 8, eta (dg i) a c * y i a) r)
    --> n : r ≠ rr 1400
    --> d : ∀ (i : Fin 16), DifferentiableAt ℝ (pl fun c => ∑ a ∈ range 8, eta (dg i) a c * y i a) r
    --> h : r ∈ Set.Ioc 0 (rr 1400)
    --> ⊢ ∑ i, M i r ≤ r ^ 2 * ∫ (w : ↑Sp), 1 / 2 * gr ψ (r • ↑w) - par 2 / 2 * gr q (r • ↑w) + WW ‖r • ↑w‖ * ψ (r • ↑w) ^ 2 ∂sig
    refine (sum_le_sum fun m _ => l m h).trans (shell F c _ (fun x k => ?_) h.1 (h.2.lt_of_ne n) d (u · r) (u' · r) (fun _ => rfl) fun _ => rfl)
    --> x : Space;  k : x ∈ BB  ⊢ q x = ψ x - ∑ m, ob (fun c => ∑ a ∈ range 8, eta (dg m) a c * y m a) m x
    simp only [e x k, ob, pls, sum_mul, div_eq_mul_inv, mul_assoc])
  --> this : ∑ i, v i ≤ ∫ (x : Space) in BB, 1 / 2 * gr ψ x - par 2 / 2 * gr q x + WW ‖x‖ * ψ x ^ 2
  have p := sum_nonneg (s := univ) fun m _ => P m
  --> p : 0 ≤ ∑ i, (v i + (∑ a ∈ range 3, y i (8 + a) ^ 2 + dl 0 (dg i) * y i 11 ^ 2))
  have z : ∀ m, dg m = 0 ↔ m = 0 := by decide
  simp only [sum_add_distrib] at p
  --> p : 0 ≤ ∑ x, v x + (∑ x, ∑ a ∈ range 3, y x (8 + a) ^ 2 + ∑ x, dl 0 (dg x) * y x 11 ^ 2)
  rw [show ∑ m, dl 0 (dg m)*y m 11^2 = y 0 11^2 by norm_num [dl, z]] at p
  --> p : 0 ≤ ∑ x, v x + (∑ x, ∑ a ∈ range 3, y x (8 + a) ^ 2 + y 0 11 ^ 2)
  linarith

end SB
section SC
open Numerics attribute [local irreducible] pl gram
lemma plT (F : Facts) {v : ℕ → ℝ} (a : v 0 = 0) (b : v 1400 = 0) {r} (h : rr 1400 ≤ r) : pl v r = 0 := by
  rw [pl, plt F v le_rfl h, a, b, sub_self]
lemma grI (F : Facts) {l a b} (h : l < 4) (p : a < 12) (q : b < 12) : ∫ r in 0..rr 1400, pl (eta l a) r*pl (eta l b) r = gram l a b := by
  rw [plI F (F.a4 l h a p) (plc _), gram]
  --> ⊢ ∑ c ∈ range 1400, ∫ (r : ℝ) in rr c..rr (c + 1), li c (eta l a c) (eta l a (c + 1)) r * pl (eta l b) r = ∑ c ∈ range 1400, ms c (eta l a c) (eta l a (c + 1)) (eta l b c) (eta l b (c + 1))
  refine sum_congr rfl fun c k => ?_
  --> c : ℕ;  k : c ∈ range 1400
  --> ⊢ ∫ (r : ℝ) in rr c..rr (c + 1), li c (eta l a c) (eta l a (c + 1)) r * pl (eta l b) r = ms c (eta l a c) (eta l a (c + 1)) (eta l b c) (eta l b (c + 1))
  rw [mem_range] at k
  --> k : c < 1400
  have H := F.a2 c k
  --> H : 0 < hh c
  have := cellE H (lid c (eta l b c) (eta l b (c+1))) continuous_const (eta l a c) (eta l a (c+1))
  --> this : ((∫ (r : ℝ) in rr c..rr (c + 1), li c (eta l a c) (eta l a (c + 1)) r * li c (eta l b c) (eta l b (c + 1)) r) - ms c (eta l a c) (eta l a (c + 1)) (li c (eta l b c) (eta l b (c + 1)) (rr c)) (li c (eta l b c) (eta l b (c + 1)) (rr (c + 1)))) ^ 2 ≤ hh c ^ 3 / 4 * max (eta l a c ^ 2) (eta l a (c + 1) ^ 2) * Dc c (li c (eta l b c) (eta l b (c + 1))) fun r => (eta l b (c + 1) - eta l b c) / hh c
  have e (u v : ℝ) : li c u v (rr (c+1)) = v := by rw [li, ← hh]; field_simp; ring
  simp [Dc, li0, e, sub_eq_zero] at this
  --> this : ∫ (r : ℝ) in rr c..rr (c + 1), … = ms c (eta l a c) (eta l a (c + 1)) (eta l b c) (eta l b (c + 1))
  rw [← this]; refine intervalIntegral.integral_congr fun r m => ?_
  --> r : ℝ;  m : r ∈ Set.uIcc (rr c) (rr (c + 1))
  --> ⊢ … = li c (eta l a c) (eta l a (c + 1)) r * li c (eta l b c) (eta l b (c + 1)) r
  rw [Set.uIcc_of_le (sub_pos.1 H).le] at m
  --> m : r ∈ Set.Icc (rr c) (rr (c + 1))
  simp only [pli F (F.a4 l h b q) k m.1 m.2]
def Bc : Fin 2 → Space := ![B1, B2]
lemma Bdis (F : Facts) {b c x} (p : x-Bc b ∈ BB) (q : x-Bc c ∈ BB) : b = c := by
  have h : 5.594 < ‖B1-B2‖ := by rw [B12]; /-> ⊢ 5.594 < √31.2929 -/ exact lt_sqrt_of_sq_lt (by norm_num)
  have t := dist_triangle_left B1 B2 x
  --> t : dist B1 B2 ≤ dist x B1 + dist x B2
  simp only [dist_eq_norm] at t
  --> t : ‖B1 - B2‖ ≤ ‖x - B1‖ + ‖x - B2‖
  fin_cases b <;> fin_cases c <;> simp [BBe, Bc] at p q ⊢ <;> linarith [F.a3.2.2.1]
def ocu (b : Fin 2) (m : Fin 16) (a : ℕ) (x : Space) : ℝ := BB.indicator (ob (eta (dg m) a) m) (x-Bc b)
def ip (f g : Space → ℝ) := ∫ x, f x*g x
lemma ipi {f g : Space → ℝ} (a : MemLp f 2) (b : MemLp g 2) : HI volume (fun x => f x*g x) (ip f g) := .of (a.integrable_mul b)
lemma oc2 (F : Facts) (b m a) : MemLp (ocu b m a) 2 := by
  have c := (obl F (eta (dg m) a) m).continuous
  --> c : Continuous (ob (eta (dg m) a) m)
  exact ((memLp_indicator_iff_restrict BBm).2 ((memLp_two_iff_integrable_sq c.aestronglyMeasurable).2 (BBi (c.pow 2)))).comp_measurePreserving (measurePreserving_sub_right volume (Bc b))
lemma ocy (b m a ψ) : ip (ocu b m a) ψ = ∫ x in BB, ob (eta (dg m) a) m x*ψ (x+Bc b) := by
  rw [ip, ← integral_add_right_eq_self _ (Bc b), ← integral_indicator BBm]
  --> ⊢ ∫ (x : Space), ocu b m a (x + Bc b) * ψ (x + Bc b) ∂volume = ∫ (x : Space), BB.indicator (fun x => …) x ∂volume
  simp only [ocu, add_sub_cancel_right, Set.indicator_mul_left]
lemma ocd (F : Facts) {b c x} (p : x-Bc b ∈ BB) (n : c ≠ b) (m a) : ocu c m a x = 0 := Set.indicator_of_notMem (fun q => n (Bdis F q p)) _
lemma ocg (F : Facts) (b c m n) {a e} (p : a < 12) (q : e < 12) : ip (ocu b m a) (ocu c n e) = if b = c then if m = n then gram (dg m) a e else 0 else 0 := by
  rw [ocy]
  --> ⊢ ∫ (x : Space) in BB, ob (eta (dg m) a) m x * ocu c n e (x + Bc b) = …
  by_cases h : b = c
  swap
  --> h : ¬b = c
  · rw [if_neg h]; /-> ⊢ ∫ (x : Space) in BB, ob (eta (dg m) a) m x * ocu c n e (x + Bc b) = 0 -/ exact setIntegral_eq_zero_of_forall_eq_zero fun x k => by rw [ocd F (b := b) (by simpa using k) (Ne.symm h), mul_zero]
  --> h : b = c
  subst h
  --> ⊢ ∫ (x : Space) in BB, ob (eta (dg m) a) m x * ocu b n e (x + Bc b) = if b = b then … else 0
  rw [setIntegral_congr_fun BBm (g := fun x => ob (eta (dg m) a) m x*ob (eta (dg n) e) n x) fun x k => by simp [ocu, k]]
  --> ⊢ ∫ (x : Space) in BB, ob (eta (dg m) a) m x * ob (eta (dg n) e) n x ∂volume = …
  rw [pb1 F ((obl F _ _).continuous.fun_mul (obl F _ _).continuous) (g := fun r => pl (eta (dg m) a) r*pl (eta (dg n) e) r*if m = n then 1 else 0)]
  --> ⊢ (∫ (r : ℝ) in 0..rr 1400, pl (eta (dg m) a) r * pl (eta (dg n) e) r * if m = n then 1 else 0) = …
  · by_cases h : m = n <;> simp [h, grI F (dg4 _) p q]
  --> ⊢ ∀ (r : ℝ), 0 < r → r ^ 2 * ∫ (w : ↑Sp), ob (eta (dg m) a) m (r • ↑w) * ob (eta (dg n) e) n (r • ↑w) ∂sig = pl (eta (dg m) a) r * pl (eta (dg n) e) r * if m = n then 1 else 0
  intro r h
  --> r : ℝ;  h : 0 < r
  rw [← (YYo m n).e]; simp only [← integral_const_mul, obw h]; congr 1; ext w; /-> w : ↑Sp  ⊢ r ^ 2 * (pl (eta (dg m) a) r / r * YY m ↑w * (pl (eta (dg n) e) r / r * YY n ↑w)) = … * (YY m ↑w * YY n ↑w) -/ field_simp
lemma oce (F : Facts) {m a} (p : a < 12) (z : eta (dg m) a 1400 = 0) (b x) : ocu b m a x = ob (eta (dg m) a) m (x-Bc b) :=
  Set.indicator_apply_eq_self.2 fun h => by simp [ob, plT F (F.a4 _ (dg4 m) a p) z (not_le.1 (BBe.not.1 h)).le]
lemma ocl (F : Facts) {m a} (p : a < 12) (z : eta (dg m) a 1400 = 0) (b) : Cc (ocu b m a) ∧ ∃ C, LipschitzWith C (ocu b m a) := by
  rw [funext (oce F p z b)]
  --> ⊢ (Cc fun x => ob (eta (dg m) a) m (x - Bc b)) ∧ ∃ C, LipschitzWith C fun x => ob (eta (dg m) a) m (x - Bc b)
  obtain ⟨s, C, l⟩ := llc (obl F (eta (dg m) a) m) (R := rr 1400) fun x h => by simp [ob, plT F (F.a4 _ (dg4 m) a p) z h.le]
  --> s : HasCompactSupport (ob (eta (dg m) a) m);  C : NNReal;  l : LipschitzWith C (ob (eta (dg m) a) m)
  have k := l.comp (LipschitzWith.id.sub (LipschitzWith.const (Bc b)))
  --> k : LipschitzWith (C * (1 + 0)) (ob (eta (dg m) a) m ∘ fun x => id x - Bc b)
  exact ⟨⟨k.continuous, s.comp_homeomorph (Homeomorph.subRight (Bc b))⟩, _, k⟩
section
variable {X : Type} [TopologicalSpace X] {f g : X → ℝ}
lemma Cc.ml (h : Cc f) (c : Continuous g) : Cc fun x => g x*f x := ⟨c.mul h.c, h.s.mul_left⟩
lemma Cc.sq' (h : Cc f) : Cc fun x => f x^2 := by simpa only [sq] using h.ml h.c
lemma Cc.sb' (h : Cc f) (k : Cc g) : Cc fun x => f x-g x := ⟨h.c.sub k.c, h.s.sub k.s⟩
lemma Cc.sm {ι : Type} (s : Finset ι) {f : ι → X → ℝ} (h : ∀ i ∈ s, Cc (f i)) : Cc fun x => ∑ i ∈ s, f i x := …  -- left out, as it's much like another proof
lemma Cc.ii [MeasurableSpace X] [OpensMeasurableSpace X] (h : Cc f) (μ : Measure X) [IsFiniteMeasureOnCompacts μ] : HI μ f (∫ x, f x ∂μ) := .of (h.c.integrable_of_hasCompactSupport h.s)
end
def IX : Finset (Fin 2 × Fin 16 × ℕ) := univ ×ˢ univ ×ˢ range 8
lemma IXm {i} (h : i ∈ IX) : i.2.2 < 8 := mem_range.1 (mem_product.1 (mem_product.1 h).2).2
lemma IXs (f : _ → ℝ) : ∑ i ∈ IX, f i = ∑ b, ∑ m, ∑ a ∈ range 8, f (b,m,a) := by simp only [IX, sum_product]
attribute [irreducible] IX
def oi (i : Fin 2 × Fin 16 × ℕ) := ocu i.1 i.2.1 i.2.2
def nI (i : Fin 2 × Fin 16 × ℕ) := ni (dg i.2.1) i.2.2
lemma nI0 (F : Facts) {i} (h : i ∈ IX) : 0 < nI i := (F.a5 _ (dg4 _) _ (IXm h)).2
lemma oil (F : Facts) {i} (h : i ∈ IX) : Cc (oi i) ∧ ∃ C, LipschitzWith C (oi i) := ocl F (by have := IXm h; omega) (F.a5 _ (dg4 _) _ (IXm h)).1 _
lemma oi2 (F : Facts) (i) : MemLp (oi i) 2 := oc2 F _ _ _
def cmb (y : Fin 2 × Fin 16 × ℕ → ℝ) (x : Space) := ∑ i ∈ IX, y i*oi i x
lemma cmbc (F : Facts) (y) : Cc (cmb y) := Cc.sm _ fun _ h => (oil F h).1.ml continuous_const
lemma cmbi (F : Facts) (y) {f : Space → ℝ} (h : MemLp f 2) : HI volume (fun x => cmb y x*f x) (∑ i ∈ IX, y i*ip (oi i) f) :=
  (HI.sum IX fun i _ => (ipi (oi2 F i) h).mul (y i)).cg (fun x => by simp only [cmb, sum_mul, mul_assoc]) rfl
def qq (ψ : Space → ℝ) (x : Space) := ψ x-cmb (fun i => ip (oi i) ψ) x
lemma qqc (F : Facts) {ψ} (c : Cc ψ) : Cc (qq ψ) := c.sb' (cmbc F _)
lemma qql (F : Facts) {ψ} (d : ContDiff ℝ (⊤:ℕ∞) ψ) (c : Cc ψ) : ∃ C, LipschitzWith C (qq ψ) :=
  ⟨_, (lipc d c.s).choose_spec.sub (lsum IX (fun i => ip (oi i) ψ) fun _ h => (oil F h).2).choose_spec⟩
lemma ipc (f g) : ip f g = ip g f := by simp only [ip, mul_comm]
lemma contr (F : Facts) {ψ : Space → ℝ} (h : MemLp ψ 2) : ip (qq ψ) (qq ψ)+∑ i ∈ IX, nI i*ip (oi i) ψ^2 ≤ ip ψ ψ := by
  obtain ⟨y, e⟩ : ∃ y : _ → ℝ, ∀ i, ip (oi i) ψ = y i := ⟨_, fun _ => rfl⟩
  --> y : Fin 2 × Fin 16 × ℕ → ℝ;  e : ∀ (i : Fin 2 × Fin 16 × ℕ), ip (oi i) ψ = y i
  have a : ip (qq ψ) (qq ψ) = _ := ((((ipi h h).sub ((cmbi F y h).mul 2)).add (cmbi F y (cmbc F y).l2)).cg (fun x => by simp only [qq, e]; ring) rfl).e
  --> a : ip (qq ψ) (qq ψ) = ip ψ ψ - 2 * ∑ i ∈ IX, y i * ip (oi i) ψ + ∑ i ∈ IX, y i * ip (oi i) (cmb y)
  have : ∑ i ∈ IX, (y i*ip (oi i) (cmb y)+nI i*y i^2-2*(y i*y i)) ≤ 0 := by
    rw [IXs]; refine sum_nonpos fun b _ => sum_nonpos fun m _ => ?_
    --> b : Fin 2;  x✝¹ : b ∈ univ;  m : Fin 16;  x✝ : m ∈ univ
    --> ⊢ ∑ a ∈ range 8, (y (b, m, a) * ip (oi (b, m, a)) (cmb y) + nI (b, m, a) * y (b, m, a) ^ 2 - 2 * (y (b, m, a) * y (b, m, a))) ≤ 0
    rw [← neg_nonneg, ← sum_neg_distrib]
    --> ⊢ 0 ≤ ∑ x ∈ range 8, -(y (b, m, x) * ip (oi (b, m, x)) (cmb y) + nI (b, m, x) * y (b, m, x) ^ 2 - 2 * (y (b, m, x) * y (b, m, x)))
    refine (F.a10 _ (dg4 m) fun a => y (b,m,a)).trans_eq (sum_congr rfl fun a k => ?_)
    --> a : ℕ;  k : a ∈ range 8
    --> ⊢ ∑ j ∈ range 8, y (b, m, a) * (fun a b => dl a b * (2 - ni (dg m) a) - gram (dg m) a b) a j * y (b, m, j) = -(y (b, m, a) * ip (oi (b, m, a)) (cmb y) + nI (b, m, a) * y (b, m, a) ^ 2 - 2 * (y (b, m, a) * y (b, m, a)))
    have : ip (oi (b,m,a)) (cmb y) = ∑ e ∈ range 8, gram (dg m) a e*y (b,m,e) := by
      rw [ipc, ip, (cmbi F y (oi2 F _)).e, sum_congr rfl fun i j => by rw [ipc, oi, oi, ocg F _ _ _ _ (by have := mem_range.1 k; dsimp; omega) (by have := IXm j; omega)], IXs]
      --> ⊢ (∑ b_1, ∑ m_1, ∑ a_1 ∈ range 8, y (b_1, m_1, a_1) * if (b, m, a).1 = (b_1, m_1, a_1).1 then if (b, m, a).2.1 = (b_1, m_1, a_1).2.1 then gram (dg (b, m, a).2.1) (b, m, a).2.2 (b_1, m_1, a_1).2.2 else 0 else 0) = …
      simp [mul_comm]
    simp only [this, mul_assoc, ← mul_sum, sub_mul _ (gram _ _ _), sum_sub_distrib, dle, ite_mul, zero_mul, sum_ite_eq', sum_ite_eq, if_pos k, nI]; /-> ⊢ y (b, m, a) * (1 * ((2 - ni (dg m) a) * y (b, m, a)) - ∑ x ∈ range 8, gram (dg m) a x * y (b, m, x)) = -(y (b, m, a) * ∑ e ∈ range 8, gram (dg m) a e * y (b, m, e) + ni (dg m) a * y (b, m, a) ^ 2 - 2 * (y (b, m, a) * y (b, m, a))) -/ ring
  simp only [sum_sub_distrib, sum_add_distrib, ← mul_sum, e] at this a ⊢; /-> this : ∑ x ∈ IX, y x * ip (oi x) (cmb y) + ∑ x ∈ IX, nI x * y x ^ 2 - 2 * ∑ i ∈ IX, y i * y i ≤ 0;  a : ip (qq ψ) (qq ψ) = ip ψ ψ - 2 * ∑ x ∈ IX, y x * y x + ∑ i ∈ IX, y i * ip (oi i) (cmb y)  ⊢ ip (qq ψ) (qq ψ) + ∑ x ∈ IX, nI x * y x ^ 2 ≤ ip ψ ψ -/ linarith
def rho (x : Space) := ∑ b, gsum 1 ‖x-Bc b‖
lemma ggG (t r) : gg t r = GG t r := by simp [gg, GG]
lemma GGa {t r s : ℝ} (h : 0 < t) (a : 0 ≤ r) (b : r ≤ s) : GG t s ≤ GG t r := le_of_mul_le_mul_left (GGanti h a b) pi_pos
lemma gsp (F : Facts) {f k} (h : f < 5) (m : k ∈ range (gn f)) : 0 ≤ gc f k ∧ 0 < gt f k := F.a1 f h k (mem_range.1 m)
lemma gsum0 (F : Facts) {f} (h : f < 5) (r) : 0 ≤ gsum f r := sum_nonneg fun _ m => mul_nonneg (gsp F h m).1 (ggG _ _ ▸ GG0 _ _)
lemma gsuma (F : Facts) {f r s} (h : f < 5) (a : 0 ≤ r) (b : r ≤ s) : gsum f s ≤ gsum f r :=
  sum_le_sum fun _ m => mul_le_mul_of_nonneg_left (by simpa only [ggG] using GGa (gsp F h m).2 a b) (gsp F h m).1
lemma obb (F : Facts) (x : Space) : ∑ m, ∑ a ∈ range 8, ob (eta (dg m) a) m x^2/ni (dg m) a ≤ gsum 1 ‖x‖ ∧ ob (eta 0 11) 0 x^2 ≤ gsum 3 ‖x‖ := by
  rcases lt_or_ge ‖x‖ (rr 0) with l | l
  --> l : ‖x‖ < rr 0
  · simp [ob, pl0 F _ l.le, gsum0 F]
  --> l : rr 0 ≤ ‖x‖
  rcases le_or_gt (rr 1400) ‖x‖ with k | k
  --> k : rr 1400 ≤ ‖x‖
  · rw [sum_eq_zero fun m _ => sum_eq_zero fun a h => by
      --> m : Fin 16;  x✝ : m ∈ univ;  a : ℕ;  h : a ∈ range 8  ⊢ ob (eta (dg m) a) m x ^ 2 / ni (dg m) a = 0
      rw [mem_range] at h; /-> h : a < 8 -/ simp [ob, plT F (F.a4 _ (dg4 m) a (by omega)) (F.a5 _ (dg4 m) a h).1 k]]
    --> ⊢ 0 ≤ gsum 1 ‖x‖ ∧ ob (eta 0 11) 0 x ^ 2 ≤ gsum 3 ‖x‖
    simp [ob, plT F (F.a4 0 (by simp) 11 (by simp)) F.a12.1 k, gsum0 F]
  --> k : ‖x‖ < rr 1400
  obtain ⟨i, p, a, b⟩ := cover rr 1400 l k
  --> i : ℕ;  p : i < 1400;  a : rr i ≤ ‖x‖;  b : ‖x‖ < rr (i + 1)
  obtain ⟨j, q, s, c, d⟩ := sbc F p a b
  --> j : ℕ;  q : j < 64;  s : 0 < sb i j;  c : sb i j ≤ ‖x‖;  d : ‖x‖ ≤ sb i (j + 1)
  have e (l n : ℕ) (h : l < 4) (g : n < 12) : (pl (eta l n) ‖x‖/‖x‖)^2 ≤ Numerics.em l n i j := by
    rw [pli F (F.a4 l h n g) p a b.le, div_pow, Numerics.em]; gcongr; /-> ⊢ li i (eta l n i) (eta l n (i + 1)) ‖x‖ ^ 2 ≤ max (li i (eta l n i) (eta l n (i + 1)) (sb i j) ^ 2) (li i (eta l n i) (eta l n (i + 1)) (sb i (j + 1)) ^ 2) -/ exact (lib _ _ _ c d).2
  have G := F.a11 i p j q
  --> G : ∑ l ∈ range 4, (2 * ↑l + 1) / (4 * π) * ∑ a ∈ range 8, Numerics.em l a i j / ni l a ≤ gsum 1 (sb i (j + 1)) ∧ Numerics.em 0 11 i j / (4 * π) ≤ gsum 3 (sb i (j + 1))
  constructor
  --> ⊢ ∑ m, ∑ a ∈ range 8, ob (eta (dg m) a) m x ^ 2 / ni (dg m) a ≤ gsum 1 ‖x‖
  · refine le_trans ?_ (G.1.trans (gsuma F (by simp) (norm_nonneg _) d))
    --> ⊢ … ≤ ∑ l ∈ range 4, (2 * ↑l + 1) / (4 * π) * ∑ a ∈ range 8, Numerics.em l a i j / ni l a
    rw [← Yadd ⟨nz x, by simp [nz, norm_smul, (s.trans_le c).ne']⟩]
    --> ⊢ … ≤ ∑ m, (∑ a ∈ range 8, Numerics.em (dg m) a i j / ni (dg m) a) * YY m ↑⟨nz x, ⋯⟩ ^ 2
    refine sum_le_sum fun m _ => ?_
    --> m : Fin 16;  x✝ : m ∈ univ
    --> ⊢ ∑ a ∈ range 8, ob (eta (dg m) a) m x ^ 2 / ni (dg m) a ≤ (∑ a ∈ range 8, Numerics.em (dg m) a i j / ni (dg m) a) * YY m ↑⟨nz x, ⋯⟩ ^ 2
    rw [sum_mul]; refine sum_le_sum fun n h => ?_
    --> n : ℕ;  h : n ∈ range 8
    --> ⊢ ob (eta (dg m) n) m x ^ 2 / ni (dg m) n ≤ Numerics.em (dg m) n i j / ni (dg m) n * YY m ↑⟨nz x, ⋯⟩ ^ 2
    rw [mem_range] at h
    --> h : n < 8
    have := (F.a5 _ (dg4 m) n h).2
    --> this : 0 < ni (dg m) n
    rw [ob, mul_pow, mul_div_right_comm]; dsimp only; gcongr; /-> ⊢ (pl (eta (dg m) n) ‖x‖ / ‖x‖) ^ 2 ≤ Numerics.em (dg m) n i j -/ exact e _ _ (dg4 m) (by omega)
  --> ⊢ ob (eta 0 11) 0 x ^ 2 ≤ gsum 3 ‖x‖
  · refine le_trans ?_ (G.2.trans (gsuma F (by simp) (norm_nonneg _) d))
    --> ⊢ ob (eta 0 11) 0 x ^ 2 ≤ Numerics.em 0 11 i j / (4 * π)
    have : YY 0 (nz x)^2 = 1/(4*π) := by
      change (yc 0*(pe (yp 0)).1 _)^2 = _
      --> ⊢ (yc 0 * ↑(pe (yp 0)) (nz x)) ^ 2 = 1 / (4 * π)
      rw [mul_pow, yc2]; /-> ⊢ ↑(yw 0) / (4 * π) * ↑(pe (yp 0)) (nz x) ^ 2 = 1 / (4 * π) -/ simp [yw, yp, pe, moe]
    rw [ob, mul_pow, this, mul_one_div]; gcongr; /-> ⊢ (pl (eta 0 11) ‖x‖ / ‖x‖) ^ 2 ≤ Numerics.em 0 11 i j -/ exact e _ _ (by simp) (by simp)
lemma fnl (F : Facts) (x : Space) {f : Space → ℝ} (h : MemLp f 2) : ∃ g : Space → ℝ, MemLp g 2 ∧ ip g g ≤ rho x+ip f f ∧ ∀ ψ : Space → ℝ, MemLp ψ 2 → ip g ψ = ψ x-qq ψ x+ip f (qq ψ) := by
  let z i := oi i x-ip (oi i) f
  obtain ⟨g, eg⟩ : ∃ g, g = f+cmb z := ⟨_, rfl⟩
  have G : MemLp g 2 := eg ▸ h.add (cmbc F z).l2
  have e (ψ : Space → ℝ) (k : MemLp ψ 2) : ip g ψ = ψ x-qq ψ x+ip f (qq ψ) := by
    have a : ip g ψ = _ := (((ipi h k).add (cmbi F z k)).cg (fun x => by simp [eg, add_mul]) rfl).e
    --> a : ip g ψ = ip f ψ + ∑ i ∈ IX, z i * ip (oi i) ψ
    have b : ip f (qq ψ) = _ := (((ipi h k).sub (cmbi F (fun i => ip (oi i) ψ) h)).cg (fun x => by unfold qq; ring) rfl).e
    --> b : ip f (qq ψ) = ip f ψ - ∑ i ∈ IX, ip (oi i) ψ * ip (oi i) f
    rw [a, b]; simp only [qq, cmb, z, sub_mul, sum_sub_distrib, mul_comm (ip _ ψ)]; /-> ⊢ ip f ψ + (∑ x_1 ∈ IX, oi x_1 x * ip (oi x_1) ψ - ∑ x ∈ IX, ip (oi x) f * ip (oi x) ψ) = ψ x - (ψ x - ∑ x_1 ∈ IX, oi x_1 x * ip (oi x_1) ψ) + (ip f ψ - ∑ x ∈ IX, ip (oi x) f * ip (oi x) ψ) -/ ring
  refine ⟨g, G, ?_, e⟩
  --> ⊢ ip g g ≤ rho x + ip f f
  have Q : MemLp (qq g) 2 := G.sub (cmbc F _).l2
  have a := ((ipi h Q).mul 2).le ((ipi h h).add (ipi Q Q)) (.of_forall fun x => by nlinarith [sq_nonneg (f x-qq g x)])
  --> a : 2 * ip f (qq g) ≤ ip f f + ip (qq g) (qq g)
  have b : 2*(g x-qq g x) ≤ ∑ i ∈ IX, oi i x^2/nI i+∑ i ∈ IX, nI i*ip (oi i) g^2 := by
    rw [qq, sub_sub_cancel, cmb, mul_sum, ← sum_add_distrib]
    --> ⊢ ∑ i ∈ IX, 2 * (ip (oi i) g * oi i x) ≤ ∑ x_1 ∈ IX, (oi x_1 x ^ 2 / nI x_1 + nI x_1 * ip (oi x_1) g ^ 2)
    refine sum_le_sum fun i k => ?_
    --> i : Fin 2 × Fin 16 × ℕ;  k : i ∈ IX
    --> ⊢ 2 * (ip (oi i) g * oi i x) ≤ oi i x ^ 2 / nI i + nI i * ip (oi i) g ^ 2
    have := nI0 F k
    --> this : 0 < nI i
    field_simp; /-> ⊢ 2 * ip (oi i) g * oi i x * nI i ≤ oi i x ^ 2 + ip (oi i) g ^ 2 * nI i ^ 2 -/ nlinarith [sq_nonneg (oi i x-nI i*ip (oi i) g)]
  have c : ∑ i ∈ IX, oi i x^2/nI i ≤ rho x := by
    rw [sum_congr rfl fun i h => by rw [oi, oce F (by have := IXm h; omega) (F.a5 _ (dg4 _) _ (IXm h)).1], IXs]
    --> ⊢ ∑ b, ∑ m, ∑ a ∈ range 8, ob (eta (dg (b, m, a).2.1) (b, m, a).2.2) (b, m, a).2.1 (x - Bc (b, m, a).1) ^ 2 / nI (b, m, a) ≤ rho x
    exact sum_le_sum fun b _ => (obb F (x-Bc b)).1
  linarith [e g G, contr F G]
def LI (V : Space → ℝ) := ∀ q : Space → ℝ, Cc q → Integrable fun x => V x*q x
lemma LI.gau {V : Space → ℝ} (h : Integrable fun x : Space => GG 1 ‖x-0‖*V x) : LI V := by
  intro q c
  --> q : Space → ℝ;  c : Cc q  ⊢ Integrable (fun x => V x * q x) volume
  have p (x : Space) : GG 1 ‖x-0‖ ≠ 0 := by unfold GG; /-> ⊢ rexp (-1⁻¹ * ‖x - 0‖ ^ 2) / √(π * 1) ^ 3 ≠ 0 -/ positivity
  have k := c.ml (g := fun x => (GG 1 ‖x-0‖)⁻¹) (Continuous.inv₀ (by unfold GG; fun_prop) p)
  --> k : Cc fun x => (GG 1 ‖x - 0‖)⁻¹ * q x
  obtain ⟨M, b⟩ := k.c.bounded_above_of_compact_support k.s
  --> M : ℝ;  b : ∀ (x : Space), ‖(GG 1 ‖x - 0‖)⁻¹ * q x‖ ≤ M
  refine (h.mul_bdd k.c.aestronglyMeasurable (.of_forall b)).congr (.of_forall fun x => ?_)
  --> x : Space  ⊢ (fun x => GG 1 ‖x - 0‖ * V x * ((GG 1 ‖x - 0‖)⁻¹ * q x)) x = (fun x => V x * q x) x
  have := p x; dsimp only; /-> this : GG 1 ‖x - 0‖ ≠ 0  ⊢ GG 1 ‖x - 0‖ * V x * ((GG 1 ‖x - 0‖)⁻¹ * q x) = V x * q x -/ field_simp
lemma LIc (a : ℝ) (B : Space) : LI fun x => a/‖x-B‖ := .gau (((GC one_pos 0 B).mul a).cg (fun x => by ring) rfl).i
lemma LIk {t : ℝ} (h : 0 < t) (B : Space) : LI fun x => KK t ‖x-B‖ := .gau (GK one_pos h.le 0 B).i
lemma LI.sub {U V} (a : LI U) (b : LI V) : LI fun x => U x-V x := fun q c => by simp only [sub_mul]; /-> ⊢ Integrable (fun x => U x * q x - V x * q x) volume -/ exact (a q c).sub (b q c)
lemma LI.mul {U} (a : LI U) (k : ℝ) : LI fun x => k*U x := fun q c => by simp only [mul_assoc]; /-> ⊢ Integrable (fun x => k * (U x * q x)) volume -/ exact (a q c).const_mul k
lemma LI.sum {ι : Type} (s : Finset ι) {U : ι → Space → ℝ} (h : ∀ i ∈ s, LI (U i)) : LI fun x => ∑ i ∈ s, U i x := fun q c => by
  --> ⊢ Integrable (fun x => (fun x => ∑ i ∈ s, U i x) x * q x) volume
  simp only [sum_mul]; /-> ⊢ Integrable (fun x => ∑ i ∈ s, U i x * q x) volume -/ exact integrable_finset_sum _ fun i m => h i m q c
def UU (t r : ℝ) := 5/r-mf t r
def U2 (t : ℝ) (x : Space) := ∑ b, UU t ‖x-Bc b‖
lemma LIu (F : Facts) (B : Space) : LI fun x => UU (par 0) ‖x-B‖ := by
  simp only [UU, mfe F (F.p 0)]; /-> ⊢ LI fun x => 5 / ‖x - B‖ - ∑ k ∈ range (gn 0), gc 0 k * KK (par 0 + gt 0 k) ‖x - B‖ -/ exact (LIc 5 B).sub (LI.sum _ fun k m => (LIk (add_pos (F.p 0) (F.g m).2) B).mul _)
lemma gd0 : gd 0 = 0 := by simp [gd]
lemma gdn (i) : 0 ≤ gd i := by unfold gd; /-> ⊢ 0 ≤ (↑i / 10000) ^ 2 + (↑i / 20000) ^ 20 -/ positivity
lemma Uout (F : Facts) {r} (h : rr 1400 < r) : UU (par 0) r ≤ par 5 := by
  have R := rrp F le_rfl
  --> R : 0 < rr 1400
  have p := R.trans h
  --> p : 0 < r
  rcases le_or_gt (gd 40000) r with k | k
  --> k : gd 40000 ≤ r
  · refine (sub_le_self _ (mf0 F (F.p 0) r)).trans (le_trans ?_ F.a13.2); gcongr; /-> ⊢ 0 < gd 40000 -/ norm_num [gd]
  --> k : r < gd 40000
  obtain ⟨i, n, a, b⟩ := cover gd _ (gd0 ▸ p.le) k
  --> i : ℕ;  n : i < 40000;  a : gd i ≤ r;  b : r < gd (i + 1)
  refine le_trans (sub_le_sub ?_ (mfa F (F.p 0) p.le b.le)) ((F.a13.1 i n).resolve_left (by linarith))
  --> ⊢ 5 / r ≤ 5 / max (gd i) (rr 1400)
  gcongr; /-> ⊢ max (gd i) (rr 1400) ≤ r -/ exact max_le a h.le
lemma two (F : Facts) {ψ : Space → ℝ} (d : ContDiff ℝ (⊤:ℕ∞) ψ) (c : Cc ψ) :
    par 2/2*(∫ x, gr (qq ψ) x)+(∫ x, U2 (par 0) x*ψ x^2) ≤ 1/2*(∫ x, gr ψ x)+par 4*(∫ x, ψ x^2)+∑ b, (∑ m, ∑ a ∈ range 3, ip (ocu b m (8+a)) ψ^2+ip (ocu b 0 11) ψ^2) := by
  have i1 := HI.of (gr_i (lipc d c.s).choose_spec c.s).i
  --> i1 : HI volume (gr ψ) (∫ (x : Space), gr ψ x)
  have i2 := HI.of (gr_i (qql F d c).choose_spec (qqc F c).s).i
  --> i2 : HI volume (gr (qq ψ)) (∫ (x : Space), gr (qq ψ) x)
  have i3 := c.sq'.ii volume
  --> i3 : HI volume (fun x => ψ x ^ 2) (∫ (x : Space), ψ x ^ 2)
  have i4 := (i1.mul (1/2)).sub (i2.mul (par 2/2))
  --> i4 : HI volume (fun x => 1 / 2 * gr ψ x - par 2 / 2 * gr (qq ψ) x) ((1 / 2 * ∫ (x : Space), gr ψ x) - par 2 / 2 * ∫ (x : Space), gr (qq ψ) x)
  let f b x := 1/2*gr ψ x-par 2/2*gr (qq ψ) x+WW ‖x-Bc b‖*ψ x^2
  have W (r : ℝ) : WW r = par 4-par 5-UU (par 0) r := by unfold WW UU; /-> ⊢ par 4 - par 5 - 5 / r + mf (par 0) r = par 4 - par 5 - (5 / r - mf (par 0) r) -/ ring
  have I (b : Fin 2) : Integrable (f b) := (((i4.add (i3.mul (par 4-par 5))).sub (.of (LIu F (Bc b) _ c.sq'))).cg (fun x => by simp only [f, W]; ring) rfl).i
  have P (b : Fin 2) : 0 ≤ (∫ x, BB.indicator (fun x => f b (x+Bc b)) x)+(∑ m, ∑ a ∈ range 3, ip (ocu b m (8+a)) ψ^2+ip (ocu b 0 11) ψ^2) := by
    have g (q : Space → ℝ) (x : Space) : gr (fun x => q (x+Bc b)) x = gr q (x+Bc b) := by simp only [gr, fderiv_comp_add_right]
    have := ball1 F (ψ := fun x => ψ (x+Bc b)) (q := fun x => qq ψ (x+Bc b)) (by fun_prop) (fun m a => ip (ocu b m a) ψ) (fun m a => ocy _ _ _ _) (fun x h => by
      --> x : Space;  h : x ∈ BB
      --> ⊢ qq ψ (x + Bc b) = ψ (x + Bc b) - ∑ m, ∑ a ∈ range 8, ip (ocu b m a) ψ * ob (eta (dg m) a) m x
      rw [qq, cmb, IXs, Fintype.sum_eq_single b fun c n => by simp [oi, ocd F (x := x+Bc b) (by simpa using h) n]]
      --> ⊢ ψ (x + Bc b) - ∑ m, ∑ a ∈ range 8, ip (oi (b, m, a)) ψ * oi (b, m, a) (x + Bc b) = …
      simp [oi, ocu, h]) (by simpa only [g, f, add_sub_cancel_right] using (I b).comp_add_right (Bc b))
    --> this : 0 ≤ (∫ (x : Space) in BB, 1 / 2 * gr (fun x => ψ (x + Bc b)) x - par 2 / 2 * gr (fun x => qq ψ (x + Bc b)) x + WW ‖x‖ * ψ (x + Bc b) ^ 2) + (∑ m, ∑ a ∈ range 3, ip (ocu b m (8 + a)) ψ ^ 2 + ip (ocu b 0 11) ψ ^ 2)
    simpa only [integral_indicator BBm, g, f, add_sub_cancel_right] using this
  have i5 : Integrable fun x => U2 (par 0) x*ψ x^2 := LI.sum _ (fun b _ => LIu F (Bc b)) _ c.sq'
  have := (HI.sum univ fun b _ => (HI.of (((I b).comp_add_right (Bc b)).indicator BBm)).sh (Bc b)).le ((i4.add (i3.mul (par 4))).sub (.of i5)) (.of_forall fun x => by
    --> x : Space
    --> ⊢ ∑ i, BB.indicator (fun t => f i (t + Bc i)) (x - Bc i) ≤ 1 / 2 * gr ψ x - par 2 / 2 * gr (qq ψ) x + par 4 * ψ x ^ 2 - U2 (par 0) x * ψ x ^ 2
    have o {b} (h : x-Bc b ∉ BB) := mul_le_mul_of_nonneg_right (Uout F (not_le.1 (BBe.not.1 h))) (sq_nonneg (ψ x))
    --> o : ∀ {b : Fin 2}, x - Bc b ∉ BB → UU (par 0) ‖x - Bc b‖ * ψ x ^ 2 ≤ par 5 * ψ x ^ 2
    by_cases p : x-Bc 0 ∈ BB <;> by_cases q : x-Bc 1 ∈ BB <;> simp only [Fin.sum_univ_two, Set.indicator, p, q, if_true, if_false, f, U2, sub_add_cancel, W]
    --> p : x - Bc 0 ∈ BB;  q : x - Bc 1 ∈ BB
    --> ⊢ … + (par 4 - par 5 - UU (par 0) ‖x - Bc 0‖) * ψ x ^ 2 + (1 / 2 * gr ψ x - par 2 / 2 * gr (qq ψ) x + (par 4 - par 5 - UU (par 0) ‖x - Bc 1‖) * ψ x ^ 2) ≤ 1 / 2 * gr ψ x - par 2 / 2 * gr (qq ψ) x + par 4 * ψ x ^ 2 - (UU (par 0) ‖x - Bc 0‖ + UU (par 0) ‖x - Bc 1‖) * ψ x ^ 2
    · exact absurd (Bdis F p q) (by simp)
    --> p : x - Bc 0 ∈ BB;  q : x - Bc 1 ∉ BB
    --> ⊢ … + (par 4 - par 5 - UU (par 0) ‖x - Bc 0‖) * ψ x ^ 2 + 0 ≤ 1 / 2 * gr ψ x - par 2 / 2 * gr (qq ψ) x + par 4 * ψ x ^ 2 - (UU (par 0) ‖x - Bc 0‖ + UU (par 0) ‖x - Bc 1‖) * ψ x ^ 2
    · linarith [o q]
    --> p : x - Bc 0 ∉ BB;  q : x - Bc 1 ∈ BB
    --> ⊢ 0 + (… + (par 4 - par 5 - UU (par 0) ‖x - Bc 1‖) * ψ x ^ 2) ≤ 1 / 2 * gr ψ x - par 2 / 2 * gr (qq ψ) x + par 4 * ψ x ^ 2 - (UU (par 0) ‖x - Bc 0‖ + UU (par 0) ‖x - Bc 1‖) * ψ x ^ 2
    · linarith [o p]
    --> p : x - Bc 0 ∉ BB;  q : x - Bc 1 ∉ BB
    --> ⊢ 0 + 0 ≤ … - (UU (par 0) ‖x - Bc 0‖ + UU (par 0) ‖x - Bc 1‖) * ψ x ^ 2
    have n {b} (h : x-Bc b ∉ BB) : ∀ᶠ z in nhds x, z-Bc b ∉ BB := (Metric.isClosed_closedBall.isOpen_compl.preimage (continuous_sub_right _)).mem_nhds h
    have e : qq ψ =ᶠ[nhds x] ψ := by filter_upwards [n p, n q] with z a b; /-> z : Space;  a : z - Bc 0 ∉ BB;  b : z - Bc 1 ∉ BB  ⊢ qq ψ z = ψ z -/ simp [qq, cmb, IXs, oi, ocu, a, b]
    rw [show gr (qq ψ) x = gr ψ x by simp only [gr, e.fderiv_eq]]
    --> ⊢ 0 + 0 ≤ 1 / 2 * gr ψ x - par 2 / 2 * gr ψ x + par 4 * ψ x ^ 2 - …
    linarith [o p, o q, mul_nonneg (c1 F) (show 0 ≤ gr ψ x by unfold gr; positivity), mul_le_mul_of_nonneg_right F.a3.2.2.2.2 (sq_nonneg (ψ x))])
  --> this : ∑ i, ∫ (x : Space), BB.indicator (fun t => f i (t + Bc i)) x ≤ (((1 / 2 * ∫ (x : Space), gr ψ x) - par 2 / 2 * ∫ (x : Space), gr (qq ψ) x) + par 4 * ∫ (x : Space), ψ x ^ 2) - ∫ (x : Space), U2 (par 0) x * ψ x ^ 2
  have P := sum_nonneg (s := univ) fun b _ => P b
  --> P : 0 ≤ ∑ i, ((∫ (x : Space), BB.indicator (fun x => f i (x + Bc i)) x) + (∑ m, ∑ a ∈ range 3, ip (ocu i m (8 + a)) ψ ^ 2 + ip (ocu i 0 11) ψ ^ 2))
  rw [sum_add_distrib] at P; /-> P : 0 ≤ (∑ x, ∫ (x_1 : Space), BB.indicator (fun x_2 => f x (x_2 + Bc x)) x_1) + ∑ x, (∑ m, ∑ a ∈ range 3, ip (ocu x m (8 + a)) ψ ^ 2 + ip (ocu x 0 11) ψ ^ 2) -/ linarith

end SC
section SL
open Numerics
lemma bern {s : ℝ} (a : ℝ) (p : a ≤ s) (b : ℝ) : b ≤ s ∨ (0 ≤ (b-s)^5 ∧ 0 ≤ (s-a)*(b-s)^4 ∧ 0 ≤ (s-a)^2*(b-s)^3 ∧ 0 ≤ (s-a)^3*(b-s)^2 ∧ 0 ≤ (s-a)^4*(b-s) ∧ 0 ≤ (s-a)^5) := by
  refine (le_total b s).imp id fun q => ?_
  --> q : s ≤ b
  --> ⊢ 0 ≤ (b - s) ^ 5 ∧ 0 ≤ (s - a) * (b - s) ^ 4 ∧ 0 ≤ (s - a) ^ 2 * (b - s) ^ 3 ∧ 0 ≤ (s - a) ^ 3 * (b - s) ^ 2 ∧ 0 ≤ (s - a) ^ 4 * (b - s) ∧ 0 ≤ (s - a) ^ 5
  rw [← sub_nonneg] at p q
  --> p : 0 ≤ s - a;  q : 0 ≤ b - s
  refine ⟨?_,?_,?_,?_,?_,?_⟩ <;> positivity
def h5 (s : ℝ) := s^3*(2.74-1.74*s^2)
lemma clus1 (s : Fin 6 → ℝ) (p : ∀ i, 0 ≤ s i) (e : ∑ i, s i^2 = 1) : 1 ≤ ∑ i, h5 (s i) := by
  by_cases h : ∀ i, s i < 0.8
  --> h : ∀ (i : Fin 6), s i < 0.8
  · have (i : Fin 6) : 1.382*s i^2-0.382/6 ≤ h5 (s i) := by
      have a := p i; unfold h5
      --> a : 0 ≤ s i  ⊢ 1.382 * s i ^ 2 - 0.382 / 6 ≤ s i ^ 3 * (2.74 - 1.74 * s i ^ 2)
      (rcases (bern _ a 0.2).symm with ⟨_,_,_,_,_,_⟩ | a; linarith); (rcases (bern _ a 0.39).symm with ⟨_,_,_,_,_,_⟩ | a; linarith); (rcases (bern _ a 0.408).symm with ⟨_,_,_,_,_,_⟩ | a; linarith); (rcases (bern _ a 0.43).symm with ⟨_,_,_,_,_,_⟩ | a; linarith); (rcases (bern _ a 0.8).symm with ⟨_,_,_,_,_,_⟩ | a; /-> a✝² : 0.2 ≤ s i;  a✝¹ : 0.39 ≤ s i;  a✝ : 0.408 ≤ s i;  a : 0.43 ≤ s i;  left✝⁴ : 0 ≤ (0.8 - s i) ^ 5;  left✝³ : 0 ≤ (s i - 0.43) * (0.8 - s i) ^ 4;  left✝² : 0 ≤ (s i - 0.43) ^ 2 * (0.8 - s i) ^ 3;  left✝¹ : 0 ≤ (s i - 0.43) ^ 3 * (0.8 - s i) ^ 2;  left✝ : 0 ≤ (s i - 0.43) ^ 4 * (0.8 - s i);  right✝ : 0 ≤ (s i - 0.43) ^ 5 -/ linarith)
      --> a✝³ : 0.2 ≤ s i;  a✝² : 0.39 ≤ s i;  a✝¹ : 0.408 ≤ s i;  a✝ : 0.43 ≤ s i;  a : 0.8 ≤ s i
      linarith [h i]
    refine le_trans ?_ (sum_le_sum fun i _ => this i)
    --> ⊢ 1 ≤ ∑ i, (1.382 * s i ^ 2 - 0.382 / 6)
    rw [sum_sub_distrib, ← mul_sum, e]; /-> ⊢ 1 ≤ 1.382 * 1 - ∑ x, 0.382 / 6 -/ norm_num
  --> h : ¬∀ (i : Fin 6), s i < 0.8
  push Not at h
  --> h : ∃ i, 0.8 ≤ s i
  obtain ⟨j, a⟩ := h
  --> j : Fin 6;  a : 0.8 ≤ s j
  have u (i : Fin 6) : s i^2 ≤ 1 := e ▸ single_le_sum (fun i _ => sq_nonneg (s i)) (mem_univ i)
  rcases le_or_gt 0.95 (s j) with a | b
  --> a : 0.95 ≤ s j
  · refine le_trans ?_ (single_le_sum (f := fun i => h5 (s i)) (fun i _ => mul_nonneg (pow_nonneg (p i) _) (by linarith [u i])) (mem_univ j))
    --> ⊢ 1 ≤ h5 (s j)
    unfold h5
    --> ⊢ 1 ≤ s j ^ 3 * (2.74 - 1.74 * s j ^ 2)
    (rcases (bern _ a 1).symm with ⟨_,_,_,_,_,_⟩ | a; /-> left✝⁴ : 0 ≤ (1 - s j) ^ 5;  left✝³ : 0 ≤ (s j - 0.95) * (1 - s j) ^ 4;  left✝² : 0 ≤ (s j - 0.95) ^ 2 * (1 - s j) ^ 3;  left✝¹ : 0 ≤ (s j - 0.95) ^ 3 * (1 - s j) ^ 2;  left✝ : 0 ≤ (s j - 0.95) ^ 4 * (1 - s j);  right✝ : 0 ≤ (s j - 0.95) ^ 5 -/ linarith)
    --> a : 1 ≤ s j
    rw [show s j = 1 by nlinarith [u j]]; /-> ⊢ 1 ≤ 1 ^ 3 * (2.74 - 1.74 * 1 ^ 2) -/ norm_num
  --> b : s j < 0.95
  have (i : Fin 6) : 0 ≤ h5 (s i)-0.787*s i^2+0.0105 := by
    have a := p i; unfold h5
    --> a : 0 ≤ s i  ⊢ 0 ≤ s i ^ 3 * (2.74 - 1.74 * s i ^ 2) - 0.787 * s i ^ 2 + 105e-4
    (rcases (bern _ a 0.2).symm with ⟨_,_,_,_,_,_⟩ | a; linarith); (rcases (bern _ a 1.001).symm with ⟨_,_,_,_,_,_⟩ | a; /-> a : 0.2 ≤ s i;  left✝⁴ : 0 ≤ (1.001 - s i) ^ 5;  left✝³ : 0 ≤ (s i - 0.2) * (1.001 - s i) ^ 4;  left✝² : 0 ≤ (s i - 0.2) ^ 2 * (1.001 - s i) ^ 3;  left✝¹ : 0 ≤ (s i - 0.2) ^ 3 * (1.001 - s i) ^ 2;  left✝ : 0 ≤ (s i - 0.2) ^ 4 * (1.001 - s i);  right✝ : 0 ≤ (s i - 0.2) ^ 5 -/ linarith)
    --> a✝ : 0.2 ≤ s i;  a : 1.001 ≤ s i
    nlinarith [u i]
  have := single_le_sum (fun i _ => this i) (mem_univ j)
  --> this : h5 (s j) - 0.787 * s j ^ 2 + 105e-4 ≤ ∑ x, (h5 (s x) - 0.787 * s x ^ 2 + 105e-4)
  simp only [sum_add_distrib, sum_sub_distrib, ← mul_sum, e, sum_const, card_univ, Fintype.card_fin, nsmul_eq_mul, Nat.cast_ofNat] at this
  --> this : h5 (s j) - 0.787 * s j ^ 2 + 105e-4 ≤ ∑ x, h5 (s x) - 0.787 * 1 + 6 * 105e-4
  rw [h5] at this
  --> this : s j ^ 3 * (2.74 - 1.74 * s j ^ 2) - 0.787 * s j ^ 2 + 105e-4 ≤ ∑ x, h5 (s x) - 0.787 * 1 + 6 * 105e-4
  (rcases (bern _ a 0.95).symm with ⟨_,_,_,_,_,_⟩ | a; /-> left✝⁴ : 0 ≤ (0.95 - s j) ^ 5;  left✝³ : 0 ≤ (s j - 0.8) * (0.95 - s j) ^ 4;  left✝² : 0 ≤ (s j - 0.8) ^ 2 * (0.95 - s j) ^ 3;  left✝¹ : 0 ≤ (s j - 0.8) ^ 3 * (0.95 - s j) ^ 2;  left✝ : 0 ≤ (s j - 0.8) ^ 4 * (0.95 - s j);  right✝ : 0 ≤ (s j - 0.8) ^ 5 -/ linarith)
  --> a : 0.95 ≤ s j
  linarith
def kq (p q : Fin 6) : ℝ := 2.74-if p = q then 1.74 else 0
lemma kq0 (p q) : 0 ≤ kq p q := by unfold kq; /-> ⊢ 0 ≤ 2.74 - if p = q then 1.74 else 0 -/ split <;> norm_num
lemma clus (v : Fin 6 → ℝ) (p : ∀ i, 0 ≤ v i) : √(∑ i, v i)^3*∑ i, v i ≤ ∑ i, ∑ j, kq i j*(√(v i)^3*v j) := by
  simp only [kq, sub_mul, ite_mul, zero_mul]
  --> ⊢ √(∑ i, v i) ^ 3 * ∑ i, v i ≤ ∑ x, ∑ j, (2.74 * (√(v x) ^ 3 * v j) - if x = j then 1.74 * (√(v x) ^ 3 * v j) else 0)
  conv_rhs => enter [2, i]; rw [sum_sub_distrib, sum_ite_eq, if_pos (mem_univ _), ← mul_sum, ← mul_sum]
  --> ⊢ √(∑ i, v i) ^ 3 * ∑ i, v i ≤ ∑ i, (2.74 * (√(v i) ^ 3 * ∑ i, v i) - 1.74 * (√(v i) ^ 3 * v i))
  rcases (sum_nonneg (s := univ) fun i _ => p i).eq_or_lt with h | h
  --> h : 0 = ∑ i, v i
  · have := (sum_eq_zero_iff_of_nonneg fun i _ => p i).1 h.symm; /-> this : ∀ i ∈ univ, v i = 0 -/ simp [this]
  --> h : 0 < ∑ i, v i
  have := clus1 (fun i => √(v i)/√(∑ i, v i)) (fun _ => by positivity) (by simp only [div_pow, sq_sqrt, p, h.le, ← sum_div, div_self h.ne'])
  --> this : 1 ≤ ∑ i, h5 (√(v i) / √(∑ i, v i))
  generalize ∑ i, v i = V at *
  --> V : ℝ;  h : 0 < V;  this : 1 ≤ ∑ i, h5 (√(v i) / √V)
  --> ⊢ √V ^ 3 * V ≤ ∑ i, (2.74 * (√(v i) ^ 3 * V) - 1.74 * (√(v i) ^ 3 * v i))
  refine (le_mul_of_one_le_right (by positivity) this).trans_eq ?_
  --> ⊢ √V ^ 3 * V * ∑ i, h5 (√(v i) / √V) = ∑ i, (2.74 * (√(v i) ^ 3 * V) - 1.74 * (√(v i) ^ 3 * v i))
  rw [mul_sum]; refine sum_congr rfl fun i _ => ?_
  --> i : Fin 6;  x✝ : i ∈ univ
  --> ⊢ √V ^ 3 * V * h5 (√(v i) / √V) = 2.74 * (√(v i) ^ 3 * V) - 1.74 * (√(v i) ^ 3 * v i)
  simp only [h5, div_pow, sq_sqrt, p, h.le]; /-> ⊢ √V ^ 3 * V * (√(v i) ^ 3 / √V ^ 3 * (2.74 - 1.74 * (v i / V))) = … -/ field_simp
lemma radI {f : ℝ → ℝ} {a} (h : HI (volume.restrict (Set.Ioi 0)) (fun r => r^2*f r) a) : HI volume (fun x : Space => f ‖x‖) (4*π*a) := by
  have i : Integrable fun x : Space => f ‖x‖ := (integrable_fun_norm_addHaar volume).2 (by simpa [IntegrableOn] using h.i)
  refine ⟨i, ?_⟩
  rw [← (HI.of i).pol.e, ← (h.mul (4*π)).e]
  refine setIntegral_congr_fun measurableSet_Ioi fun r k => ?_
  simp only [nrw k, integral_const, sigu, smul_eq_mul]; ring
lemma IIb (F : Facts) : II ≤ par 11 := by
  have i : Integrable fun k : Space => lh ‖k‖^2 := by
    simpa only [sq] using lhi.mul_bdd lhi.1 (c := 1) (.of_forall fun k => by rw [norm_of_nonneg (lh0 _)]; /-> k : Space  ⊢ lh ‖k‖ ≤ 1 -/ exact lh1 _)
  have j : IntegrableOn (fun r => r^2*lh r^2) (Set.Ioi 0) := by simpa using (integrable_fun_norm_addHaar volume (f := fun r => lh r^2)).1 i
  have p (n : ℕ) : 0 < gk n := by unfold gk; /-> ⊢ 0 < (↑n + 1) / 10000 -/ positivity
  have st {a b M : ℝ} (p : 0 ≤ a) (q : a ≤ b) (h : ∀ r, a < r → r ≤ b → lh r ≤ M) : (∫ r in Set.Ioi a, r^2*lh r^2)-(∫ r in Set.Ioi b, r^2*lh r^2) ≤ (b-a)*(b^2*M^2) := by
    have k := j.mono_set (Set.Ioi_subset_Ioi p)
    --> k : IntegrableOn (fun r => r ^ 2 * lh r ^ 2) (Set.Ioi a) volume
    rw [← Set.Ioc_union_Ioi_eq_Ioi q, setIntegral_union Set.Ioc_disjoint_Ioi_same measurableSet_Ioi (k.mono_set Set.Ioc_subset_Ioi_self) (k.mono_set (Set.Ioi_subset_Ioi q)), add_sub_cancel_right]
    --> ⊢ ∫ (x : ℝ) in Set.Ioc a b, x ^ 2 * lh x ^ 2 ≤ (b - a) * (b ^ 2 * M ^ 2)
    refine ((HI.of (k.mono_set Set.Ioc_subset_Ioi_self)).le (ivi q (continuous_const (y := b^2*M^2))) ?_).trans_eq (intervalIntegral.integral_const _)
    --> ⊢ ∀ᵐ (x : ℝ) ∂volume.restrict (Set.Ioc a b), x ^ 2 * lh x ^ 2 ≤ b ^ 2 * M ^ 2
    filter_upwards [ae_restrict_mem measurableSet_Ioc] with r ⟨x, y⟩
    --> r : ℝ;  x : a < r;  y : r ≤ b  ⊢ r ^ 2 * lh r ^ 2 ≤ b ^ 2 * M ^ 2
    have := lh0 r; have := p.trans x.le; have := h r x y; /-> this✝¹ : 0 ≤ lh r;  this✝ : 0 ≤ r;  this : lh r ≤ M -/ gcongr
  have a := st (M := 1) le_rfl (p 0).le fun r _ _ => lh1 r
  --> a : (∫ (r : ℝ) in Set.Ioi 0, r ^ 2 * lh r ^ 2) - ∫ (r : ℝ) in Set.Ioi (gk 0), r ^ 2 * lh r ^ 2 ≤ (gk 0 - 0) * (gk 0 ^ 2 * 1 ^ 2)
  have b (n : ℕ) := st (M := lf (gk n)) (b := gk (n+1)) (p n).le (by unfold gk; gcongr; simp) fun r x _ => by
    --> n : ℕ;  r : ℝ;  x : gk n < r;  x✝ : r ≤ gk (n + 1)  ⊢ lh r ≤ lf (gk n)
    have := p n; rw [lh, lf, ← one_div]; /-> this : 0 < gk n  ⊢ 1 - 1 / √(1 + 1 / r ^ 4) ≤ 1 - 1 / √(1 + 1 / gk n ^ 4) -/ gcongr
  --> b : ∀ (n : ℕ), (∫ (r : ℝ) in Set.Ioi (gk n), r ^ 2 * lh r ^ 2) - ∫ (r : ℝ) in Set.Ioi (gk (n + 1)), r ^ 2 * lh r ^ 2 ≤ (gk (n + 1) - gk n) * (gk (n + 1) ^ 2 * lf (gk n) ^ 2)
  have c (n : ℕ) : ∫ r in Set.Ioi (gk n), r^2*lh r^2 ≤ 1/gk n^5/5 := by
    have s : (-6:ℝ) < -1 := by norm_num
    refine (setIntegral_mono_on (j.mono_set (Set.Ioi_subset_Ioi (p n).le)) (integrableOn_Ioi_rpow_of_lt s (p n)) measurableSet_Ioi fun r h => ?_).trans_eq ?_
    --> r : ℝ;  h : r ∈ Set.Ioi (gk n)  ⊢ r ^ 2 * lh r ^ 2 ≤ r ^ (-6)
    · have := (p n).trans h
      --> this : 0 < r
      calc _ ≤ r^2*((r^4)⁻¹)^2 := by have := lh0 r; have := lh2 r; /-> this✝ : 0 ≤ lh r;  this : lh r ≤ (r ^ 4)⁻¹ -/ gcongr
        _ = _ := by rw [rpow_neg this.le]; norm_num; /-> ⊢ r ^ 2 * ((r ^ 4) ^ 2)⁻¹ = (r ^ 6)⁻¹ -/ field_simp
    --> ⊢ ∫ (x : ℝ) in Set.Ioi (gk n), x ^ (-6) = 1 / gk n ^ 5 / 5
    rw [integral_Ioi_rpow_of_lt s (p n)]; /-> ⊢ -gk n ^ (-6 + 1) / (-6 + 1) = 1 / gk n ^ 5 / 5 -/ norm_num [zpow_ofNat]
  refine le_trans ?_ F.a20.1
  --> ⊢ II ≤ 4 * π * (gk 0 ^ 3 + ∑ i ∈ range 200000, (gk (i + 1) - gk i) * (gk (i + 1) ^ 2 * lf (gk i) ^ 2) + 1 / gk 200000 ^ 5 / 5)
  generalize 200000 = n
  --> n : ℕ  ⊢ II ≤ 4 * π * (gk 0 ^ 3 + ∑ i ∈ range n, … + 1 / gk n ^ 5 / 5)
  rw [II, (radI (f := fun r => lh r^2) (.of j)).e]
  --> ⊢ 4 * π * ∫ (x : ℝ) in Set.Ioi 0, x ^ 2 * lh x ^ 2 ≤ …
  have b := sum_le_sum (s := range n) fun i _ => b i
  --> b : ∑ i ∈ range n, ((∫ (r : ℝ) in Set.Ioi (gk i), r ^ 2 * lh r ^ 2) - ∫ (r : ℝ) in Set.Ioi (gk (i + 1)), r ^ 2 * lh r ^ 2) ≤ ∑ i ∈ range n, (gk (i + 1) - gk i) * (gk (i + 1) ^ 2 * lf (gk i) ^ 2)
  rw [sum_range_sub' (fun n => ∫ r in Set.Ioi (gk n), r^2*lh r^2)] at b
  --> b : (∫ (r : ℝ) in Set.Ioi (gk 0), r ^ 2 * lh r ^ 2) - ∫ (r : ℝ) in Set.Ioi (gk n), r ^ 2 * lh r ^ 2 ≤ …
  exact mul_le_mul_of_nonneg_left (by linarith [c n]) (by positivity)
def TT (r : ℝ) : ℝ := if r ≤ par 13 then √(1/r)^3*(1/r) else 0
lemma TTi (F : Facts) : HI volume (fun x : Space => TT ‖x‖) (8*π*√(par 13)) := by
  have s : (-1:ℝ) < -(1/2) := by norm_num
  have : HI (volume.restrict (Set.Ioi 0)) ((Set.Iic (par 13)).indicator fun r : ℝ => r^(-(1/2):ℝ)) (2*√(par 13)) := by
    constructor
    --> ⊢ Integrable ((Set.Iic (par 13)).indicator fun r => r ^ (-(1 / 2))) (volume.restrict (Set.Ioi 0))
    · rw [integrable_indicator_iff measurableSet_Iic, IntegrableOn, Measure.restrict_restrict measurableSet_Iic, Set.Iic_inter_Ioi]
      --> ⊢ Integrable (fun r => r ^ (-(1 / 2))) (volume.restrict (Set.Ioc 0 (par 13)))
      exact (intervalIntegral.intervalIntegrable_rpow' s).1
    --> ⊢ ∫ (x : ℝ) in Set.Ioi 0, (Set.Iic (par 13)).indicator (fun r => r ^ (-(1 / 2))) x = 2 * √(par 13)
    rw [integral_indicator measurableSet_Iic, Measure.restrict_restrict measurableSet_Iic, Set.Iic_inter_Ioi, ← intervalIntegral.integral_of_le (F.p 13).le, integral_rpow (.inl s), sqrt_eq_rpow]
    --> ⊢ (par 13 ^ (-(1 / 2) + 1) - 0 ^ (-(1 / 2) + 1)) / (-(1 / 2) + 1) = 2 * par 13 ^ (1 / 2)
    norm_num; /-> ⊢ par 13 ^ (1 / 2) / (1 / 2) = 2 * par 13 ^ (1 / 2) -/ ring
  refine (radI (f := TT) (this.ae ?_)).cg (fun _ => rfl) (by ring)
  --> ⊢ ∀ᵐ (x : ℝ) ∂volume.restrict (Set.Ioi 0), (Set.Iic (par 13)).indicator (fun r => r ^ (-(1 / 2))) x = x ^ 2 * TT x
  filter_upwards [ae_restrict_mem measurableSet_Ioi] with r (h : 0 < r)
  --> r : ℝ;  h : 0 < r  ⊢ (Set.Iic (par 13)).indicator (fun r => r ^ (-(1 / 2))) r = r ^ 2 * TT r
  simp only [TT, Set.indicator, Set.mem_Iic]; split_ifs
  --> h✝ : r ≤ par 13  ⊢ r ^ (-(1 / 2)) = r ^ 2 * (√(1 / r) ^ 3 * (1 / r))
  · rw [rpow_neg h.le, ← sqrt_eq_rpow, one_div, sqrt_inv]; field_simp; /-> ⊢ √r ^ 2 = r -/ exact sq_sqrt h.le
  --> h✝ : ¬r ≤ par 13  ⊢ 0 = r ^ 2 * 0
  simp
def va (r : ℝ) := |vv (par 0+par 1) r|
lemma va0 (r) : 0 ≤ va r := abs_nonneg _
lemma tpos (F : Facts) : 0 < par 0+par 1 := add_pos (F.p 0) (F.p 1)
lemma vae (F : Facts) {r} (h : 0 < r) : va r = vv (par 0+par 1) r := abs_of_nonneg (vv0 (tpos F) h)
lemma vsv {t : ℝ} (h : 0 < t) (r) : vs t r = vv t r := by rw [vs, vv, kkK h]
lemma v15 (F : Facts) {r} (h : par 13 ≤ r) : √(va r)^3 ≤ gsum 2 r := by
  have e := F.p 13
  --> e : 0 < par 13
  have p := e.trans_le h
  --> p : 0 < r
  have t := tpos F
  --> t : 0 < par 0 + par 1
  have g (i : ℕ) : 0 < ge i := by unfold ge; /-> ⊢ 0 < par 13 + (↑i / 100000) ^ 10 -/ positivity
  obtain ⟨A, B, C, D⟩ := F.a16
  --> A : ∀ i < 115000, √(vs (par 0 + par 1) (ge i)) ^ 3 ≤ glow 2 (ge (i + 1)) (ge i);  B : 0 < gn 2
  --> C : par 0 + par 1 ≤ gt 2 0
  --> D : √(vs (par 0 + par 1) (ge 115000)) ^ 3 ≤ gc 2 0 * gg (gt 2 0) (ge 115000)
  simp only [vsv t] at A D
  --> A : ∀ i < 115000, √(vv (par 0 + par 1) (ge i)) ^ 3 ≤ glow 2 (ge (i + 1)) (ge i)
  --> D : √(vv (par 0 + par 1) (ge 115000)) ^ 3 ≤ gc 2 0 * gg (gt 2 0) (ge 115000)
  rw [vae F p]
  --> ⊢ √(vv (par 0 + par 1) r) ^ 3 ≤ gsum 2 r
  generalize 115000 = n at *
  --> n : ℕ;  A : ∀ i < n, √(vv (par 0 + par 1) (ge i)) ^ 3 ≤ glow 2 (ge (i + 1)) (ge i)
  --> D : √(vv (par 0 + par 1) (ge n)) ^ 3 ≤ gc 2 0 * gg (gt 2 0) (ge n)
  rcases lt_or_ge r (ge n) with k | k
  --> k : r < ge n
  · obtain ⟨i, m, a, b⟩ := cover ge n (by simpa [ge] using h) k
    --> i : ℕ;  m : i < n;  a : ge i ≤ r;  b : r < ge (i + 1)
    refine le_trans (by gcongr; exact vvanti t (g i) a) ((A i m).trans (le_trans (sum_le_sum fun k m => ?_) (gsuma F (f := 2) (by simp) p.le b.le)))
    --> k : ℕ;  m : k ∈ range (gn 2)
    --> ⊢ (if ge i ^ 2 < 200 * gt 2 k then gc 2 k * gg (gt 2 k) (ge (i + 1)) else 0) ≤ gc 2 k * gg (gt 2 k) (ge (i + 1))
    split; rfl; /-> h✝ : ¬ge i ^ 2 < 200 * gt 2 k  ⊢ 0 ≤ gc 2 k * gg (gt 2 k) (ge (i + 1)) -/ exact mul_nonneg (F.g m).1 (ggG _ _ ▸ GG0 _ _)
  --> k : ge n ≤ r
  have G := F.g (mem_range.2 B)
  --> G : 0 ≤ gc 2 0 ∧ 0 < gt 2 0
  refine le_trans ?_ (single_le_sum (f := fun k => gc 2 k*gg (gt 2 k) r) (fun k m => mul_nonneg (F.g m).1 (ggG _ _ ▸ GG0 _ _)) (mem_range.2 B))
  --> ⊢ √(vv (par 0 + par 1) r) ^ 3 ≤ gc 2 0 * gg (gt 2 0) r
  have d : 0 ≤ r^2-ge n^2 := by nlinarith [g n]
  let E := exp (-((r^2-ge n^2)/gt 2 0))
  have E1 : √E^3 ≤ E := (pow_le_pow_of_le_one (sqrt_nonneg _) (sqrt_le_one.2 (exp_le_one_iff.2 (neg_nonpos.2 (div_nonneg d G.2.le)))) (by simp : 2 ≤ 3)).trans_eq (sq_sqrt (exp_pos _).le)
  calc _ ≤ √(E*vv (par 0+par 1) (ge n))^3 := by
        gcongr; refine (vvdec t (g n) k).trans ?_; have := vv0 t (g n); unfold E; /-> this : 0 ≤ vv (par 0 + par 1) (ge n)  ⊢ rexp (-((r ^ 2 - ge n ^ 2) / (par 0 + par 1))) * vv (par 0 + par 1) (ge n) ≤ rexp (-((r ^ 2 - ge n ^ 2) / gt 2 0)) * vv (par 0 + par 1) (ge n) -/ gcongr
    _ ≤ E*(gc 2 0*gg (gt 2 0) (ge n)) := by rw [sqrt_mul (exp_pos _).le, mul_pow]; /-> ⊢ √(rexp (-((r ^ 2 - ge n ^ 2) / gt 2 0))) ^ 3 * √(vv (par 0 + par 1) (ge n)) ^ 3 ≤ E * (gc 2 0 * gg (gt 2 0) (ge n)) -/ exact mul_le_mul E1 D (by positivity) (exp_pos _).le
    _ = _ := by
        simp only [gg, E]; rw [show -(1/gt 2 0)*r^2 = -((r^2-ge n^2)/gt 2 0)+ -(1/gt 2 0)*ge n^2 by ring, exp_add]; /-> ⊢ rexp (-((r ^ 2 - ge n ^ 2) / gt 2 0)) * (gc 2 0 * (rexp (-(1 / gt 2 0) * ge n ^ 2) / √(π * gt 2 0) ^ 3)) = gc 2 0 * (rexp (-((r ^ 2 - ge n ^ 2) / gt 2 0)) * rexp (-(1 / gt 2 0) * ge n ^ 2) / √(π * gt 2 0) ^ 3) -/ ring
lemma vpair (F : Facts) {r s} (a : 0 < r) (b : 0 < s) : √(va r)^3*va s ≤ gsum 2 r*va s+TT r+TT s := by
  have T {r : ℝ} (h : 0 < r) : 0 ≤ TT r := by unfold TT; /-> ⊢ 0 ≤ if r ≤ par 13 then √(1 / r) ^ 3 * (1 / r) else 0 -/ positivity
  rcases le_total (par 13) r with h | h
  --> h : par 13 ≤ r
  · linarith [T a, T b, mul_le_mul_of_nonneg_right (v15 F h) (va0 s)]
  --> h : r ≤ par 13
  have v {m r : ℝ} (p : 0 < m) (h : m ≤ r) : va r ≤ 1/m := by
    rw [vae F (p.trans_le h)]; /-> ⊢ vv (par 0 + par 1) r ≤ 1 / m -/ exact (sub_le_self _ (KK0 _ _)).trans (by gcongr)
  have k {m : ℝ} (p : 0 < m) (x : m ≤ r) (y : m ≤ s) : √(va r)^3*va s ≤ TT m := by
    rw [TT, if_pos (x.trans h)]; have := v p x; have := v p y; have := va0 s; /-> this✝¹ : va r ≤ 1 / m;  this✝ : va s ≤ 1 / m;  this : 0 ≤ va s  ⊢ √(va r) ^ 3 * va s ≤ √(1 / m) ^ 3 * (1 / m) -/ gcongr
  have := mul_nonneg (gsum0 F (f := 2) (by simp) r) (va0 s)
  --> this : 0 ≤ gsum 2 r * va s
  rcases le_total r s with l | l
  --> l : r ≤ s
  · linarith [k a le_rfl l, T b]
  --> l : s ≤ r
  · linarith [k b l le_rfl, T a]
lemma cvi (F : Facts) {f} (h : f < 5) (A B : Space) : HI volume (fun x => gsum f ‖x-A‖*va ‖x-B‖) (cv f ‖A-B‖) := by
  simp only [gsum, cv, sum_mul]; refine HI.sum _ fun k m => ?_
  --> k : ℕ;  m : k ∈ range (gn f)
  --> ⊢ HI volume (fun x => gc f k * gg (gt f k) ‖x - A‖ * va ‖x - B‖) (gc f k * (kk (gt f k) ‖A - B‖ - kk (gt f k + (par 0 + par 1)) ‖A - B‖))
  have p := (gsp F h m).2
  --> p : 0 < gt f k
  rw [kkK p, kkK (add_pos p (tpos F))]
  --> ⊢ HI volume … (gc f k * (KK (gt f k) ‖A - B‖ - KK (gt f k + (par 0 + par 1)) ‖A - B‖))
  refine (((GC p A B).sub (GK p (tpos F).le A B)).mul _).ae ((aene B).mono fun x n => ?_)
  --> x : Space;  n : 0 < ‖x - B‖
  --> ⊢ gc f k * (GG (gt f k) ‖x - A‖ / ‖x - B‖ - GG (gt f k) ‖x - A‖ * KK (par 0 + par 1) ‖x - B‖) = …
  rw [vae F n, vv, ggG]; /-> ⊢ … = gc f k * GG (gt f k) ‖x - A‖ * (1 / ‖x - B‖ - KK (par 0 + par 1) ‖x - B‖) -/ ring
lemma cva (F : Facts) {f r s} (h : f < 5) (a : 0 ≤ r) (b : r ≤ s) : cv f s ≤ cv f r := by
  refine sum_le_sum fun k m => mul_le_mul_of_nonneg_left ?_ (gsp F h m).1
  --> k : ℕ;  m : k ∈ range (gn f)
  --> ⊢ kk (gt f k) s - kk (gt f k + (par 0 + par 1)) s ≤ kk (gt f k) r - kk (gt f k + (par 0 + par 1)) r
  have p := (gsp F h m).2
  --> p : 0 < gt f k
  rw [kkK p, kkK p, kkK (add_pos p (tpos F)), kkK (add_pos p (tpos F))]
  --> ⊢ KK (gt f k) s - KK (gt f k + (par 0 + par 1)) s ≤ KK (gt f k) r - KK (gt f k + (par 0 + par 1)) r
  have I (r : ℝ) : HI (volume.restrict (Set.Ioi (gt f k) \ Set.Ioi (gt f k+(par 0+par 1)))) (fun u => π*GG u r) (KK (gt f k) r-KK (gt f k+(par 0+par 1)) r) :=
    ⟨IntegrableOn.mono_set (KKi p r).i Set.diff_subset, by rw [setIntegral_diff measurableSet_Ioi (KKi p r).i (Set.Ioi_subset_Ioi (by linarith [tpos F])), (KKi p r).e, (KKi (add_pos p (tpos F)) r).e]⟩
  exact (I s).le (I r) ((ae_restrict_mem (measurableSet_Ioi.diff measurableSet_Ioi)).mono fun u m => GGanti (p.trans m.1) a b)
lemma pcost (F : Facts) {r} (h : 0 < r) : 2*par 3*cv 1 r ≤ par 6+UU (par 1) r := by
  suffices pc r ≤ par 6+5/r by unfold pc UU at *; /-> this : mf (par 1) r + 2 * par 3 * cv 1 r ≤ par 6 + 5 / r  ⊢ 2 * par 3 * cv 1 r ≤ par 6 + (5 / r - mf (par 1) r) -/ linarith
  have m {i} (a : gd i ≤ r) : pc r ≤ pc (gd i) := add_le_add (mfa F (F.p 1) (gdn i) a) (mul_le_mul_of_nonneg_left (cva F (by simp) (gdn i) a) (by linarith [F.p 3]))
  rcases le_or_gt (gd 40000) r with k | k
  --> k : gd 40000 ≤ r
  · linarith [m k, F.a14.2, show 0 < 5/r by positivity]
  --> k : r < gd 40000
  obtain ⟨i, n, a, b⟩ := cover gd _ (gd0 ▸ h.le) k
  --> i : ℕ;  n : i < 40000;  a : gd i ≤ r;  b : r < gd (i + 1)
  exact (m a).trans ((F.a14.1 i n).trans (by gcongr))
lemma lc0 (F : Facts) {x} (h : 0 ≤ x) : 0 ≤ lc x := by have := F.p 3; have := F.p 11; unfold lc; /-> this✝ : 0 < par 3;  this : 0 < par 11  ⊢ 0 ≤ 2 * par 3 * √(par 12) ^ 3 * par 11 * x -/ positivity
lemma ppcost (F : Facts) {r} (h : 0 < r) : lc 2.74*cv 2 r ≤ par 7+vv (par 1+par 1) r/2 := by
  have t := add_pos (F.p 1) (F.p 1)
  --> t : 0 < par 1 + par 1
  have m {i} (a : gd i ≤ r) := mul_le_mul_of_nonneg_left (cva F (f := 2) (by simp) (gdn i) a) (lc0 F (x := 2.74) (by norm_num))
  --> m : ∀ {i : ℕ}, gd i ≤ r → lc 2.74 * cv 2 r ≤ lc 2.74 * cv 2 (gd i)
  rcases le_or_gt (gd 21000) r with k | k
  --> k : gd 21000 ≤ r
  · linarith [m k, F.a15.2, vv0 t h]
  --> k : r < gd 21000
  obtain ⟨i, n, a, b⟩ := cover gd _ (gd0 ▸ h.le) k
  --> i : ℕ;  n : i < 21000;  a : gd i ≤ r;  b : r < gd (i + 1)
  linarith [m a, F.a15.1 i n, vsv t (gd (i+1)), vvanti t h b.le]
def VV (R : Fin 6 → Space) (x : Space) := ∑ p, va ‖x-R p‖
lemma VV0 (R x) : 0 ≤ VV R x := sum_nonneg fun _ _ => va0 _
def rep {n : ℕ} (t : ℝ) (R : Fin n → Space) := ∑ p, ∑ q, if p = q then 0 else vv (t+t) ‖R p-R q‖
def KP (R : Fin 6 → Space) := ∑ p, U2 (par 1) (R p)+rep (par 1) R/2+12*par 6+30*par 7+lc 6*cv 2 0+lc 176.4*(8*π*√(par 13))
lemma ltI (F : Facts) {R : Fin 6 → Space} (a : ∀ p b, R p ≠ Bc b) (b : R.Injective) : ∃ g k, HI volume g k ∧ 2*par 3*k ≤ KP R ∧
    ∀ᵐ x, VV R x*(rho x+√(par 12*VV R x)^3*par 11) ≤ g x := by
  refine ⟨_, _, (HI.sum univ fun p _ => HI.sum univ fun b _ => cvi F (f := 1) (by simp) (Bc b) (R p)).add
    ((HI.sum univ fun p _ => HI.sum univ fun q _ => (((cvi F (f := 2) (by simp) (R p) (R q)).add ((TTi F).sh (R p))).add ((TTi F).sh (R q))).mul (kq p q)).mul (√(par 12)^3*par 11)), ?_, ?_⟩
  --> ⊢ 2 * par 3 * (∑ i, ∑ i_1, cv 1 ‖Bc i_1 - R i‖ + √(par 12) ^ 3 * par 11 * ∑ i, ∑ i_1, kq i i_1 * (cv 2 ‖R i - R i_1‖ + 8 * π * √(par 13) + 8 * π * √(par 13))) ≤ KP R
  · have x := sum_le_sum (s := univ) fun p _ => sum_le_sum (s := univ) fun b _ => pcost F (norm_sub_pos_iff.2 (a p b))
    --> x : ∑ i, ∑ i_1, 2 * par 3 * cv 1 ‖R i - Bc i_1‖ ≤ ∑ i, ∑ i_1, (par 6 + UU (par 1) ‖R i - Bc i_1‖)
    unfold KP; generalize 8*π*√(par 13) = T
    --> T : ℝ
    --> ⊢ 2 * par 3 * (∑ i, ∑ i_1, cv 1 ‖Bc i_1 - R i‖ + √(par 12) ^ 3 * par 11 * ∑ i, ∑ i_1, kq i i_1 * (cv 2 ‖R i - R i_1‖ + T + T)) ≤ ∑ p, U2 (par 1) (R p) + rep (par 1) R / 2 + 12 * par 6 + 30 * par 7 + lc 6 * cv 2 0 + lc 176.4 * T
    have y (p q : Fin 6) : lc 1*(kq p q*(cv 2 ‖R p-R q‖+T+T)) ≤ (if p = q then 0 else vv (par 1+par 1) ‖R p-R q‖)/2+(par 7+lc 5.48*T)+if p = q then lc 1*cv 2 0-par 7-lc 3.48*T else 0 := by
      by_cases h : p = q
      --> h : p = q
      · simp only [kq, h, if_true, lc, sub_self, norm_zero]; /-> ⊢ 2 * par 3 * √(par 12) ^ 3 * par 11 * 1 * ((2.74 - 1.74) * (cv 2 0 + T + T)) ≤ 0 / 2 + (par 7 + 2 * par 3 * √(par 12) ^ 3 * par 11 * 5.48 * T) + (2 * par 3 * √(par 12) ^ 3 * par 11 * 1 * cv 2 0 - par 7 - 2 * par 3 * √(par 12) ^ 3 * par 11 * 3.48 * T) -/ linarith
      --> h : ¬p = q
      have := ppcost F (norm_sub_pos_iff.2 (b.ne h))
      --> this : lc 2.74 * cv 2 ‖R p - R q‖ ≤ par 7 + vv (par 1 + par 1) ‖R p - R q‖ / 2
      simp only [kq, h, if_false, lc] at this ⊢; /-> this : 2 * par 3 * √(par 12) ^ 3 * par 11 * 2.74 * cv 2 ‖R p - R q‖ ≤ par 7 + vv (par 1 + par 1) ‖R p - R q‖ / 2  ⊢ 2 * par 3 * √(par 12) ^ 3 * par 11 * 1 * ((2.74 - 0) * (cv 2 ‖R p - R q‖ + T + T)) ≤ vv (par 1 + par 1) ‖R p - R q‖ / 2 + (par 7 + 2 * par 3 * √(par 12) ^ 3 * par 11 * 5.48 * T) + 0 -/ linarith
    have y := sum_le_sum (s := univ) fun p _ => sum_le_sum (s := univ) fun q _ => y p q
    --> y : ∑ i, ∑ i_1, lc 1 * (kq i i_1 * (cv 2 ‖R i - R i_1‖ + T + T)) ≤ ∑ i, ∑ i_1, ((if i = i_1 then 0 else vv (par 1 + par 1) ‖R i - R i_1‖) / 2 + (par 7 + lc 5.48 * T) + if i = i_1 then lc 1 * cv 2 0 - par 7 - lc 3.48 * T else 0)
    simp only [sum_add_distrib, ← mul_sum, ← sum_div, sum_ite_eq, mem_univ, if_true, sum_const, card_univ, Fintype.card_fin, nsmul_eq_mul, Nat.cast_ofNat] at x y
    --> x : 2 * par 3 * ∑ i, ∑ i_1, cv 1 ‖R i - Bc i_1‖ ≤ 2 * (6 * par 6) + ∑ x, ∑ x_1, UU (par 1) ‖R x - Bc x_1‖
    --> y : lc 1 * ∑ i, ∑ i_1, kq i i_1 * (cv 2 ‖R i - R i_1‖ + T + T) ≤ (∑ i, ∑ i_1, if i = i_1 then 0 else vv (par 1 + par 1) ‖R i - R i_1‖) / 2 + (6 * (6 * par 7) + lc 5.48 * (6 * (6 * T))) + 6 * (lc 1 * cv 2 0 - par 7 - lc 3.48 * T)
    simp only [U2, rep, lc, norm_sub_rev (Bc _)] at y ⊢; linarith
  --> ⊢ ∀ᵐ (x : Space), … ≤ ∑ i, ∑ i_1, gsum 1 ‖x - Bc i_1‖ * va ‖x - R i‖ + √(par 12) ^ 3 * par 11 * ∑ i, ∑ i_1, kq i i_1 * (gsum 2 ‖x - R i‖ * va ‖x - R i_1‖ + TT ‖x - R i‖ + TT ‖x - R i_1‖)
  filter_upwards [ae_all_iff.2 fun p => aene (R p)] with x h
  --> x : Space;  h : ∀ (i : Fin 6), 0 < ‖x - R i‖
  rw [mul_add]; refine add_le_add (by rw [VV, rho, sum_mul_sum]; simp only [mul_comm, le_refl]) ?_
  --> ⊢ VV R x * (√(par 12 * VV R x) ^ 3 * par 11) ≤ …
  have c := (clus (fun p => va ‖x-R p‖) fun _ => va0 _).trans (sum_le_sum fun p _ => sum_le_sum fun q _ => mul_le_mul_of_nonneg_left (vpair F (h p) (h q)) (kq0 p q))
  --> c : √(∑ i, va ‖x - R i‖) ^ 3 * ∑ i, va ‖x - R i‖ ≤ ∑ i, ∑ i_1, kq i i_1 * (gsum 2 ‖x - R i‖ * va ‖x - R i_1‖ + TT ‖x - R i‖ + TT ‖x - R i_1‖)
  refine le_trans (le_of_eq ?_) (mul_le_mul_of_nonneg_left c (by have := F.p 11; /-> this : 0 < par 11  ⊢ 0 ≤ √(par 12) ^ 3 * par 11 -/ positivity))
  --> ⊢ … = √(par 12) ^ 3 * par 11 * (√(∑ i, va ‖x - R i‖) ^ 3 * ∑ i, va ‖x - R i‖)
  rw [sqrt_mul (F.p 12).le, VV]; /-> ⊢ (∑ p, va ‖x - R p‖) * ((√(par 12) * √(∑ p, va ‖x - R p‖)) ^ 3 * par 11) = … -/ ring
@[fun_prop] lemma KKme (t) : Measurable (KK t) :=
  (StronglyMeasurable.integral_prod_right (f := fun r u => GG u r) (Measurable.stronglyMeasurable (by unfold GG; fun_prop))).measurable.const_mul π
@[fun_prop] lemma VVm (R) : Measurable (VV R) := by unfold VV va vv; /-> ⊢ Measurable fun x => ∑ p, |1 / ‖x - R p‖ - KK (par 0 + par 1) ‖x - R p‖| -/ fun_prop
lemma LIv (F : Facts) (R) : LI (VV R) := LI.sum _ fun p _ q c =>
  (((LIc 1 (R p)).sub (LIk (tpos F) (R p))) q c).congr ((aene (R p)).mono fun x h => by simp only [vae F h, vv])
section
variable {Y Z : Type} [MeasurableSpace Y] [MeasurableSpace Z] {ν : Measure Y} {μ : Measure Z}
def IL (ν : Measure Y) (f : Y → ℝ) (a : ℝ) := ∃ b, HI ν f b ∧ b ≤ a
lemma IL.mo {f a b} (h : IL ν f a) (k : a ≤ b) : IL ν f b := h.imp fun _ p => ⟨p.1, p.2.trans k⟩
lemma IL.mul {f a c} (h : IL ν f a) (k : 0 ≤ c) : IL ν (fun y => c*f y) (c*a) := let ⟨_, p, q⟩ := h; ⟨_, p.mul c, by gcongr⟩
lemma IL.add {f g a b} (h : IL ν f a) (k : IL ν g b) : IL ν (fun y => f y+g y) (a+b) := let ⟨_, p, q⟩ := h; let ⟨_, r, s⟩ := k; ⟨_, p.add r, add_le_add q s⟩
lemma IL.h {f a} (h : IL ν f a) : HI ν f (∫ y, f y ∂ν) := let ⟨_, p, _⟩ := h; .of p.i
lemma IL.l {f a} (h : IL ν f a) : ∫ y, f y ∂ν ≤ a := let ⟨_, p, q⟩ := h; p.e.trans_le q
lemma IL.sum {ι : Type} (s : Finset ι) {f : ι → Y → ℝ} {a : ι → ℝ} (h : ∀ i ∈ s, IL ν (f i) (a i)) : IL ν (fun y => ∑ i ∈ s, f i y) (∑ i ∈ s, a i) :=
  ⟨_, HI.sum s fun i m => (h i m).h, sum_le_sum fun i m => (h i m).l⟩
lemma mint {E : Type} [NormedAddCommGroup E] [NormedSpace ℝ E] [MeasurableSpace E] [BorelSpace E] [SecondCountableTopology E] [SFinite μ] {f : Y → Z → E} (h : Measurable fun p : Y × Z => f p.1 p.2) : Measurable fun y => ∫ z, f y z ∂μ :=
  (StronglyMeasurable.integral_prod_right (f := f) h.stronglyMeasurable).measurable
lemma IL.fub [SFinite μ] [SFinite ν] {f : Z × Y → ℝ} {g : Z → ℝ} {a} (m : Measurable f) (p : ∀ x, 0 ≤ f x) (h : ∀ᵐ x ∂μ, IL ν (fun y => f (x,y)) (g x)) (k : HI μ g a) : IL (μ.prod ν) f a := by
  have i : Integrable (fun x => ∫ y, f (x,y) ∂ν) μ := k.i.mono' (mint m).aestronglyMeasurable (h.mono fun x h => by rw [norm_of_nonneg (integral_nonneg fun _ => p _)]; /-> x : Z;  h : IL ν (fun y => f (x, y)) (g x)  ⊢ ∫ (x_1 : Y), f (x, x_1) ∂ν ≤ g x -/ exact h.l)
  exact ⟨_, HI.fub m p (h.mono fun _ h => h.h) (.of i), (HI.of i).le k (h.mono fun _ h => h.l)⟩
def KT : ℝ := ∑ b, ∑ m, ∑ a ∈ range 3, ip (ocu b m (8+a)) (ocu b m (8+a))
lemma oneb (F : Facts) [SFinite ν] {R : Fin 6 → Space} (a : ∀ p b, R p ≠ Bc b) (b : R.Injective) {ψ : Y → Space → ℝ} (m : Measurable fun p : Y × Space => ψ p.1 p.2)
    (d : ∀ y, ContDiff ℝ (⊤:ℕ∞) (ψ y)) (c : ∀ y, Cc (ψ y)) {N} (n : HI ν (fun y => ∫ x, ψ y x^2) N)
    (P : ∀ f : Space → ℝ, MemLp f 2 → IL ν (fun y => ip f (ψ y)^2) (N/8*ip f f)) {T} (t : HI ν (fun y => ∫ x, gr (ψ y) x) T)
    {W} (w : HI ν (fun y => ∫ x, (U2 (par 0) x+VV R x)*ψ y x^2) W) :
    W ≤ T/2+N*(par 4+KT/8+KP R/16)+∑ b, ∫ y, ip (ocu b 0 11) (ψ y)^2 ∂ν := by
  have N0 : 0 ≤ N := n.nn (.of_forall fun _ => by positivity)
  obtain ⟨g, k, G, K, l⟩ := ltI F a b
  --> g : Space → ℝ;  k : ℝ;  G : HI volume g k;  K : 2 * par 3 * k ≤ KP R
  --> l : ∀ᵐ (x : Space), VV R x * (rho x + √(par 12 * VV R x) ^ 3 * par 11) ≤ g x
  let L x y := ψ y x-qq (ψ y) x+Low (lK √(par 12*VV R x)) (qq (ψ y)) x
  have mq : Measurable fun p : Y × Space => qq (ψ p.1) p.2 := m.sub (Finset.measurable_sum _ fun i h => by
    --> i : Fin 2 × Fin 16 × ℕ;  h : i ∈ IX  ⊢ Measurable fun p => (fun i => ip (oi i) (ψ p.1)) i * oi i p.2
    have o := (oil F h).1.c.measurable
    --> o : Measurable (oi i)
    exact ((mint (μ := volume) (f := fun y x => oi i x*ψ y x) ((o.comp measurable_snd).mul m)).comp measurable_fst).mul (o.comp measurable_snd))
  have mL : Measurable fun p : Space × Y => L p.1 p.2 := by
    refine Measurable.add ((m.sub mq).comp measurable_swap) ?_
    --> ⊢ Measurable fun p => Low (lK √(par 12 * VV R p.1)) (qq (ψ p.2)) p.1
    simp only [Low, FT, Real.fourier_eq', smul_eq_mul]
    --> ⊢ Measurable fun p => (∫ (v : Space), Complex.exp (↑(-2 * π * inner ℝ v p.1) * Complex.I) * (↑(lK (√(par 12 * VV R p.1)) v) * (starRingEnd ℂ) (∫ (v_1 : Space), Complex.exp (↑(-2 * π * inner ℝ v_1 v) * Complex.I) * ↑(qq (ψ p.2) v_1)))).re
    refine Complex.measurable_re.comp (mint (Measurable.mul (by fun_prop) (Measurable.mul (by unfold lK lh; fun_prop) (Complex.continuous_conj.measurable.comp (mint (Measurable.mul (by fun_prop) ?_))))))
    --> ⊢ Measurable fun p => ↑(qq (ψ p.1.1.2) p.2)
    exact Complex.measurable_ofReal.comp (mq.comp (measurable_fst.fst.snd.prodMk measurable_snd))
  obtain ⟨e, E, le⟩ := IL.fub (ν := ν) (f := fun p : Space × Y => VV R p.1*L p.1 p.2^2) (((VVm R).comp measurable_fst).mul (mL.pow_const 2)) (fun p => mul_nonneg (VV0 _ _) (sq_nonneg _)) (l.mono fun x h => by
    --> x : Space;  h : VV R x * (rho x + √(par 12 * VV R x) ^ 3 * par 11) ≤ g x
    --> ⊢ IL ν (fun y => VV R (x, y).1 * L (x, y).1 (x, y).2 ^ 2) (N / 8 * g x)
    refine IL.mo ?_ (mul_le_mul_of_nonneg_left h (by positivity : 0 ≤ N/8))
    --> ⊢ IL ν … (N / 8 * (VV R x * (rho x + √(par 12 * VV R x) ^ 3 * par 11)))
    rcases (VV0 R x).eq_or_lt with z | z
    --> z : 0 = VV R x
    · simp only [← z, zero_mul, mul_zero]; /-> ⊢ IL ν (fun y => 0) 0 -/ exact ⟨0, ⟨integrable_zero _ _ _, by simp⟩, le_rfl⟩
    --> z : 0 < VV R x
    obtain ⟨f, f2, fn, fe⟩ := lK_ker (sqrt_pos.2 (mul_pos (F.p 12) z)) x
    --> f : Space → ℝ;  f2 : MemLp f 2 volume;  fn : ∫ (y : Space), f y ^ 2 ≤ √(par 12 * VV R x) ^ 3 * II
    --> fe : ∀ (q : Space → ℝ), Cc q → Low (lK √(par 12 * VV R x)) q x = ∫ (y : Space), f y * q y
    obtain ⟨u, u2, un, ue⟩ := fnl F x f2
    --> u : Space → ℝ;  u2 : MemLp u 2 volume;  un : ip u u ≤ rho x + ip f f
    --> ue : ∀ (ψ : Space → ℝ), MemLp ψ 2 volume → ip u ψ = ψ x - qq ψ x + ip f (qq ψ)
    have (y : Y) : L x y = ip u (ψ y) := by rw [ue _ (c y).l2, ip, ← fe _ (qqc F (c y))]
    simp only [this]; rw [mul_left_comm]
    --> ⊢ IL ν (fun y => VV R x * ip u (ψ y) ^ 2) (VV R x * (N / 8 * (rho x + √(par 12 * VV R x) ^ 3 * par 11)))
    refine ((P u u2).mo (mul_le_mul_of_nonneg_left (un.trans (add_le_add le_rfl ?_)) (by positivity))).mul z.le
    --> ⊢ ip f f ≤ √(par 12 * VV R x) ^ 3 * par 11
    simp only [ip, ← sq]; exact fn.trans (mul_le_mul_of_nonneg_left (IIb F) (by positivity))) (G.mul (N/8))
  --> e : ℝ;  E : HI (volume.prod ν) (fun p => VV R p.1 * L p.1 p.2 ^ 2) e;  le : e ≤ N / 8 * k
  obtain ⟨s, S, ls⟩ := IL.sum univ fun b _ => IL.sum univ fun m _ => IL.sum (range 3) fun a _ => P _ (oc2 F b m (8+a))
  --> s : ℝ;  S : HI ν (fun y => ∑ i, ∑ i_1, ∑ i_2 ∈ range 3, ip (ocu i i_1 (8 + i_2)) (ψ y) ^ 2) s
  --> ls : s ≤ ∑ i, ∑ i_1, ∑ i_2 ∈ range 3, N / 8 * ip (ocu i i_1 (8 + i_2)) (ocu i i_1 (8 + i_2))
  simp only [← mul_sum] at ls
  --> ls : s ≤ N / 8 * ∑ i, ∑ i_1, ∑ i_2 ∈ range 3, ip (ocu i i_1 (8 + i_2)) (ocu i i_1 (8 + i_2))
  have := w.le (((((t.mul (1/2)).add (n.mul (par 4))).add S).add (E.right.mul (par 3))).add (HI.sum univ fun b _ => (P _ (oc2 F b 0 11)).h)) (by
    --> ⊢ ∀ᵐ (x : Y) ∂ν, ∫ (x_1 : Space), (U2 (par 0) x_1 + VV R x_1) * ψ x x_1 ^ 2 ≤ (((1 / 2 * ∫ (x_1 : Space), gr (ψ x) x_1) + par 4 * ∫ (x_1 : Space), ψ x x_1 ^ 2) + ∑ i, ∑ i_1, ∑ i_2 ∈ range 3, ip (ocu i i_1 (8 + i_2)) (ψ x) ^ 2 + par 3 * ∫ (x_1 : Space), VV R (x_1, x).1 * L (x_1, x).1 (x_1, x).2 ^ 2) + ∑ i, ip (ocu i 0 11) (ψ x) ^ 2
    filter_upwards [E.i.prod_left_ae] with y i
    --> y : Y;  i : Integrable (fun x => VV R x * L x y ^ 2) volume
    --> ⊢ ∫ (x : Space), (U2 (par 0) x + VV R x) * ψ y x ^ 2 ≤ (((1 / 2 * ∫ (x : Space), gr (ψ y) x) + par 4 * ∫ (x : Space), ψ y x ^ 2) + ∑ i, ∑ i_1, ∑ i_2 ∈ range 3, ip (ocu i i_1 (8 + i_2)) (ψ y) ^ 2 + par 3 * ∫ (x : Space), VV R x * L x y ^ 2) + ∑ i, ip (ocu i 0 11) (ψ y) ^ 2
    have tw := two F (d y) (c y)
    --> tw : (par 2 / 2 * ∫ (x : Space), gr (qq (ψ y)) x) + ∫ (x : Space), U2 (par 0) x * ψ y x ^ 2 ≤ ((1 / 2 * ∫ (x : Space), gr (ψ y) x) + par 4 * ∫ (x : Space), ψ y x ^ 2) + ∑ b, (∑ m, ∑ a ∈ range 3, ip (ocu b m (8 + a)) (ψ y) ^ 2 + ip (ocu b 0 11) (ψ y) ^ 2)
    obtain ⟨t, ti, tl, tp⟩ := rumin (qql F (d y) (c y)).choose_spec (qqc F (c y)).s
    --> t : Space → ℝ;  ti : Integrable t volume;  tl : ∫ (x : Space), t x ≤ ∫ (x : Space), gr (qq (ψ y)) x
    --> tp : ∀ᵐ (x : Space), ∀ (κ : ℝ), 0 < κ → 8 * π ^ 2 * κ ^ 2 * (qq (ψ y) x - Low (lK κ) (qq (ψ y)) x) ^ 2 ≤ t x
    have iv := LIv F R _ (c y).sq'
    --> iv : Integrable (fun x => VV R x * ψ y x ^ 2) volume
    have iu : Integrable fun x => U2 (par 0) x*ψ y x^2 := LI.sum _ (fun b _ => LIu F (Bc b)) _ (c y).sq'
    have c0 := F.p 2
    --> c0 : 0 < par 2
    have := (HI.of iv).le (((HI.of ti).mul (par 2/2)).add ((HI.of i).mul (par 3))) (tp.mono fun x h => by
      --> x : Space
      --> h : ∀ (κ : ℝ), 0 < κ → 8 * π ^ 2 * κ ^ 2 * (qq (ψ y) x - Low (lK κ) (qq (ψ y)) x) ^ 2 ≤ t x
      --> ⊢ VV R x * ψ y x ^ 2 ≤ par 2 / 2 * t x + par 3 * (VV R x * L x y ^ 2)
      rcases (VV0 R x).eq_or_lt with z | z
      --> z : 0 = VV R x
      · have : 0 ≤ t x := le_trans (by positivity) (h 1 one_pos)
        simp only [← z, zero_mul, mul_zero]; /-> ⊢ 0 ≤ par 2 / 2 * t x + 0 -/ positivity
      --> z : 0 < VV R x
      have p := mul_pos (F.p 12) z
      --> p : 0 < par 12 * VV R x
      have h := mul_le_mul_of_nonneg_left (h _ (sqrt_pos.2 p)) c0.le
      --> h : par 2 * (8 * π ^ 2 * √(par 12 * VV R x) ^ 2 * (qq (ψ y) x - Low (lK √(par 12 * VV R x)) (qq (ψ y)) x) ^ 2) ≤ par 2 * t x
      rw [sq_sqrt p.le] at h
      --> h : par 2 * (8 * π ^ 2 * (par 12 * VV R x) * …) ≤ par 2 * t x
      have A (u v : ℝ) : (u+v)^2 ≤ 4*π^2*par 2*par 12*u^2+par 3*v^2 := by
        refine le_trans ?_ (add_le_add (mul_le_mul_of_nonneg_right F.a20.2 (sq_nonneg u)) le_rfl)
        --> ⊢ (u + v) ^ 2 ≤ par 3 / (par 3 - 1) * u ^ 2 + par 3 * v ^ 2
        have := sub_pos.2 F.a3.2.2.2.1
        --> this : 0 < par 3 - 1
        field_simp; /-> ⊢ (u + v) ^ 2 * (par 3 - 1) ≤ par 3 * (u ^ 2 + v ^ 2 * (par 3 - 1)) -/ nlinarith only [sq_nonneg (u-(par 3-1)*v)]
      have A := mul_le_mul_of_nonneg_left (A (ψ y x-L x y) (L x y)) z.le
      --> A : VV R x * (ψ y x - L x y + L x y) ^ 2 ≤ VV R x * (4 * π ^ 2 * par 2 * par 12 * (ψ y x - L x y) ^ 2 + par 3 * L x y ^ 2)
      simp only [L] at A ⊢; linarith only [A, h])
    --> this : ∫ (x : Space), VV R x * ψ y x ^ 2 ∂volume ≤ par 2 / 2 * ∫ (x : Space), t x ∂volume + par 3 * ∫ (x : Space), VV R x * L x y ^ 2
    simp only [add_mul]; rw [integral_add iu iv]; rw [sum_add_distrib] at tw
    --> tw : … ≤ … + (∑ x, ∑ m, ∑ a ∈ range 3, ip (ocu x m (8 + a)) (ψ y) ^ 2 + ∑ x, ip (ocu x 0 11) (ψ y) ^ 2)
    --> ⊢ (∫ (a : Space), U2 (par 0) a * ψ y a ^ 2) + ∫ (a : Space), VV R a * ψ y a ^ 2 ≤ …
    linarith [mul_le_mul_of_nonneg_left tl c0.le])
  --> this : W ≤ 1 / 2 * T + par 4 * N + s + par 3 * e + ∑ i, ∫ (y : Y), ip (ocu i 0 11) (ψ y) ^ 2 ∂ν
  unfold KT; /-> ⊢ W ≤ T / 2 + N * (par 4 + (∑ b, ∑ m, ∑ a ∈ range 3, ip (ocu b m (8 + a)) (ocu b m (8 + a))) / 8 + KP R / 16) + … -/ linarith [mul_le_mul_of_nonneg_left le (F.p 3).le, mul_le_mul_of_nonneg_left K N0]
end

end SL
section SP
lemma alg {V ι : Type} [AddCommGroup V] [Module ℝ V] (B : V →ₗ[ℝ] V →ₗ[ℝ] ℝ) (p : ∀ v, 0 ≤ B v v) (P : ι → Module.End ℝ V)
    (sy : ∀ i u v, B (P i u) v = B u (P i v)) (cm : ∀ i j v, P i (P j v) = P j (P i v)) (id : ∀ i v, P i (P i v) = P i v) (s t : Finset ι) (v : V)
    (hs : ∀ i ∈ s, ∀ j ∈ s, j ≠ i → P i (P j v) = 0) (ht : ∀ i ∈ t, ∀ j ∈ t, j ≠ i → P i (P j v) = 0) :
    ∑ i ∈ s, B (P i v) v+∑ i ∈ t, B (P i v) v ≤ B v v+∑ i ∈ s, ∑ j ∈ t, B (P i (P j v)) v := by
  let Q (s : Finset ι) (v : V) := v-∑ i ∈ s, P i v
  have a (s : Finset ι) (u v : V) : B (Q s u) v = B u (Q s v) := by simp [Q, sy]
  have b (u : V) : Q s (Q t u) = Q t (Q s u) := by
    simp only [Q, map_sub, map_sum, sum_sub_distrib]; rw [sum_comm, sum_congr rfl fun j _ => sum_congr rfl fun i _ => cm i j u]; /-> ⊢ u - ∑ i ∈ t, (P i) u - (∑ i ∈ s, (P i) u - ∑ j ∈ t, ∑ i ∈ s, (P j) ((P i) u)) = u - ∑ i ∈ s, (P i) u - (∑ i ∈ t, (P i) u - ∑ x ∈ t, ∑ x_1 ∈ s, (P x) ((P x_1) u)) -/ abel
  have c (s : Finset ι) (h : ∀ i ∈ s, ∀ j ∈ s, j ≠ i → P i (P j v) = 0) : Q s (Q s v) = Q s v :=
    sub_eq_self.2 (sum_eq_zero fun i m => by simp only [Q, map_sub, map_sum]; /-> hs : ∀ i ∈ s✝, ∀ j ∈ s✝, j ≠ i → (P i) ((P j) v) = 0;  b : ∀ (u : V), Q s✝ (Q t u) = Q t (Q s✝ u);  h : ∀ i ∈ s, ∀ j ∈ s, j ≠ i → (P i) ((P j) v) = 0;  i : ι;  m : i ∈ s  ⊢ (P i) v - ∑ x ∈ s, (P i) ((P x) v) = 0 -/ rw [sum_eq_single_of_mem i m (h i m), id, sub_self])
  have := p (Q s (Q t v))
  --> this : 0 ≤ (B (Q s (Q t v))) (Q s (Q t v))
  rw [← a, ← a, b v, b, c s hs, ← b v, ← b, c t ht] at this
  --> this : 0 ≤ (B (Q s (Q t v))) v
  simp only [Q, map_sub, map_sum, sum_sub_distrib, LinearMap.sub_apply, LinearMap.sum_apply] at this
  --> this : 0 ≤ (B v) v - ∑ d ∈ t, (B ((P d) v)) v - (∑ d ∈ s, (B ((P d) v)) v - ∑ x ∈ s, ∑ d ∈ t, (B ((P x) ((P d) v))) v)
  linarith
abbrev XE := Fin 16 → Space
abbrev YE := Fin 15 → Space
def ins (i : Fin 16) (y : YE) (z : Space) : XE := Fin.insertNth (α := fun _ => Space) i z y
@[simp] lemma insi (i y z) : ins i y z i = z := by simp [ins]
@[simp] lemma insu (i y z w) : Function.update (ins i y z) i w = ins i y w := by simp [ins]
lemma insc (i) : Continuous fun p : YE × Space => ins i p.1 p.2 := Continuous.finInsertNth (A := fun _ => Space) i continuous_snd continuous_fst
lemma slc {G : XE → ℝ} {a} (h : HI volume G a) (i) : HI volume (fun y => ∫ z, G (ins i y z)) a := (h.eqv (insMP (n := 15) i).symm).right
lemma Cc.bd {E : Type} [NormedAddCommGroup E] {f : E → ℝ} (h : Cc f) : ∃ r, 0 < r ∧ ∀ x, f x ≠ 0 → ‖x‖ ≤ r :=
  let ⟨r, a, b⟩ := h.s.isCompact.isBounded.exists_pos_norm_le; ⟨r, a, fun x n => b x (subset_tsupport _ n)⟩
lemma Ccb {E : Type} [NormedAddCommGroup E] [ProperSpace E] {f : E → ℝ} (c : Continuous f) (r) (h : ∀ x, f x ≠ 0 → ‖x‖ ≤ r) : Cc f :=
  ⟨c, .of_support_subset_isCompact (isCompact_closedBall 0 r) fun x n => mem_closedBall_zero_iff.2 (h x n)⟩
lemma Cc.sl {ψ : XE → ℝ} (h : Cc ψ) (i y) : Cc fun z => ψ (ins i y z) := by
  obtain ⟨r, _, b⟩ := h.bd
  --> r : ℝ;  left✝ : 0 < r;  b : ∀ (x : XE), ψ x ≠ 0 → ‖x‖ ≤ r
  exact Ccb (h.c.comp ((insc i).comp (.prodMk_right y))) r fun z n => by simpa using (norm_le_pi_norm _ i).trans (b _ n)
def Pr (f : Space → ℝ) (i : Fin 16) (ψ : XE → ℝ) (x : XE) := f (x i)*∫ z, f z*ψ (Function.update x i z)
def jp (u v : XE → ℝ) := ∫ x, u x*v x
lemma jpc (u v) : jp u v = jp v u := by simp only [jp, mul_comm]
lemma jp0 (u) : 0 ≤ jp u u := integral_nonneg fun _ => mul_self_nonneg _
def Anti (s : Finset (Fin 16)) (ψ : XE → ℝ) := ∀ i ∈ s, ∀ j ∈ s, i ≠ j → ∀ x, ψ (x ∘ Equiv.swap i j) = -ψ x
variable {f : Space → ℝ} {u v : XE → ℝ}
lemma jpi (a : Cc u) (b : Cc v) : HI volume (fun x => u x*v x) (jp u v) := (b.ml a.c).ii _
lemma Prc (c : Cc f) (h : Cc u) (i) : Cc (Pr f i u) := by
  obtain ⟨r, p, a⟩ := c.bd
  --> r : ℝ;  p : 0 < r;  a : ∀ (x : Space), f x ≠ 0 → ‖x‖ ≤ r
  obtain ⟨s, _, b⟩ := h.bd
  --> s : ℝ;  left✝ : 0 < s;  b : ∀ (x : XE), u x ≠ 0 → ‖x‖ ≤ s
  have := c.c; have := h.c
  --> this✝ : Continuous f;  this : Continuous u
  refine Ccb (.mul (by fun_prop) ?_) (max r s) fun x n => ?_
  --> ⊢ Continuous fun x => ∫ (z : Space), f z * u (Function.update x i z)
  · rw [← continuousOn_univ]
    --> ⊢ ContinuousOn (fun x => ∫ (z : Space), f z * u (Function.update x i z)) Set.univ
    exact continuousOn_integral_of_compact_support c.s (Continuous.continuousOn (by unfold Function.uncurry; fun_prop)) fun _ z _ n => by simp [image_eq_zero_of_notMem_tsupport n]
  --> x : XE;  n : Pr f i u x ≠ 0  ⊢ ‖x‖ ≤ max r s
  obtain ⟨n, m⟩ := mul_ne_zero_iff.1 n
  --> n : f (x i) ≠ 0;  m : ∫ (z : Space), f z * u (Function.update x i z) ≠ 0
  obtain ⟨z, m⟩ := exists_ne_zero_of_integral_ne_zero m
  --> z : Space;  m : f z * u (Function.update x i z) ≠ 0
  refine (pi_norm_le_iff_of_nonneg (by positivity)).2 fun j => ?_
  --> j : Fin 16  ⊢ ‖x j‖ ≤ max r s
  by_cases e : j = i
  --> e : j = i
  · exact e ▸ le_max_of_le_left (a _ n)
  --> e : ¬j = i
  exact le_max_of_le_right (by simpa [e] using (norm_le_pi_norm _ j).trans (b _ (right_ne_zero_of_mul m)))
lemma Prk (c : Cc f) (a : Cc u) (b : Cc v) (i) : HI volume (fun y => ip f (fun z => u (ins i y z))*ip f (fun z => v (ins i y z))) (jp (Pr f i u) v) :=
  (slc (jpi (Prc c a i) b) i).cg (fun y => by
    --> ⊢ ∫ (z : Space), Pr f i u (ins i y z) * v (ins i y z) = (ip f fun z => u (ins i y z)) * ip f fun z => v (ins i y z)
    simp only [Pr, insi, insu, ip]; rw [← integral_const_mul]; congr 1; ext z; ring) rfl
lemma Prs (c : Cc f) (a : Cc u) (b : Cc v) (i) : jp (Pr f i u) v = jp u (Pr f i v) := by
  rw [jpc u, ← (Prk c a b i).e, ← (Prk c b a i).e]; /-> ⊢ (∫ (x : YE), (ip f fun z => u (ins i x z)) * ip f fun z => v (ins i x z)) = ∫ (x : YE), (ip f fun z => v (ins i x z)) * ip f fun z => u (ins i x z) -/ simp only [mul_comm]
lemma Pri (n : ip f f = 1) (i u) : Pr f i (Pr f i u) = Pr f i u := by
  unfold ip at n
  --> n : ∫ (x : Space), f x * f x = 1
  ext x; /-> x : XE  ⊢ Pr f i (Pr f i u) x = Pr f i u x -/ simp only [Pr, Function.update_self, Function.update_idem, ← mul_assoc, integral_mul_const, n, one_mul]
lemma Pr2 {i j} (n : j ≠ i) (x) : Pr f i (Pr f j u) x = f (x i)*f (x j)*∫ z, ∫ w, f z*f w*u (Function.update (Function.update x i z) j w) := by
  simp only [Pr, Function.update_of_ne n, ← integral_const_mul]; congr 1; ext z; congr 1; ext w; /-> z w : Space  ⊢ f (x i) * (f z * (f (x j) * (f w * …))) = f (x i) * f (x j) * (f z * f w * u (Function.update (Function.update x i z) j w)) -/ ring
lemma Prm (c : Cc f) (a : Cc u) (i j) : Pr f i (Pr f j u) = Pr f j (Pr f i u) := by
  rcases eq_or_ne i j with rfl | n; /-> ⊢ Pr f i (Pr f i u) = Pr f i (Pr f i u) -/ rfl
  --> n : i ≠ j
  ext x; rw [Pr2 n, Pr2 n.symm, integral_integral_swap]
  --> x : XE
  --> ⊢ f (x i) * f (x j) * ∫ (y : Space) (x_1 : Space), f x_1 * f y * u (Function.update (Function.update x i x_1) j y) = f (x j) * f (x i) * ∫ (z : Space) (w : Space), f z * f w * u (Function.update (Function.update x j z) i w)
  · simp only [Function.update_comm n, mul_comm]
  --> x : XE
  --> ⊢ Integrable (Function.uncurry fun z w => f z * f w * u (Function.update (Function.update x i z) j w)) (volume.prod volume)
  obtain ⟨r, p, b⟩ := c.bd
  --> r : ℝ;  p : 0 < r;  b : ∀ (x : Space), f x ≠ 0 → ‖x‖ ≤ r
  have := c.c; have := a.c
  --> this✝ : Continuous f;  this : Continuous u
  refine ((Ccb (by unfold Function.uncurry; fun_prop) r fun z n => ?_).ii _).i
  --> z : Space × Space
  --> n : Function.uncurry (fun z w => f z * f w * u (Function.update (Function.update x i z) j w)) z ≠ 0
  --> ⊢ ‖z‖ ≤ r
  have := mul_ne_zero_iff.1 (left_ne_zero_of_mul n)
  --> this : f z.1 ≠ 0 ∧ f z.2 ≠ 0
  exact max_le (b _ this.1) (b _ this.2)
lemma Prz (c : Cc f) (a : Cc u) {s} (h : Anti s u) (i) (p : i ∈ s) (j) (q : j ∈ s) (n : j ≠ i) : Pr f i (Pr f j u) = 0 := by
  ext x
  --> x : XE  ⊢ Pr f i (Pr f j u) x = 0 x
  have e (z w : Space) : u (Function.update (Function.update x j z) i w) = -u (Function.update (Function.update x i z) j w) := by
    rw [← h j q i p n]; congr 1; funext k; simp only [Function.comp, Function.update_apply, Equiv.swap_apply_def]; /-> k : Fin 16  ⊢ (if k = i then w else if k = j then z else x k) = if (if k = j then i else if k = i then j else k) = j then w else if (if k = j then i else if k = i then j else k) = i then z else x (if k = j then i else if k = i then j else k) -/ grind
  have := congrFun (Prm c a i j) x
  --> this : Pr f i (Pr f j u) x = Pr f j (Pr f i u) x
  rw [Pr2 n] at this ⊢; rw [Pr2 n.symm] at this; simp only [e, mul_neg, integral_neg] at this
  --> this : f (x i) * f (x j) * ∫ (z : Space) (w : Space), f z * f w * u (Function.update (Function.update x i z) j w) = -(f (x j) * f (x i) * ∫ (a : Space) (a_1 : Space), f a * f a_1 * u (Function.update (Function.update x i a) j a_1))
  --> ⊢ f (x i) * f (x j) * ∫ (z : Space) (w : Space), f z * f w * u (Function.update (Function.update x i z) j w) = 0 x
  rw [Pi.zero_apply]; /-> ⊢ f (x i) * f (x j) * ∫ (z : Space) (w : Space), f z * f w * u (Function.update (Function.update x i z) j w) = 0 -/ linarith
def CS : Submodule ℝ (XE → ℝ) where
  carrier := {u | Cc u}
  add_mem' a b := ⟨a.c.add b.c, a.s.add b.s⟩
  zero_mem' := ⟨continuous_const, .zero⟩
  smul_mem' _ _ a := Cc.ml a continuous_const
lemma hub0 (c : Cc f) (n : ip f f = 1) (a : Cc u) {s t} (h : Anti s u) (k : Anti t u) :
    ∑ i ∈ s, jp (Pr f i u) u+∑ i ∈ t, jp (Pr f i u) u ≤ jp u u+∑ i ∈ s, ∑ j ∈ t, jp (Pr f i (Pr f j u)) u := by
  let B : CS →ₗ[ℝ] CS →ₗ[ℝ] ℝ := LinearMap.mk₂ ℝ (fun u v => jp u.1 v.1)
    (fun u v w => (((jpi u.2 w.2).add (jpi v.2 w.2)).cg (fun _ => (add_mul ..).symm) rfl).e) (fun _ _ _ => by simp [jp, mul_assoc, integral_const_mul])
    (fun u v w => (((jpi u.2 v.2).add (jpi u.2 w.2)).cg (fun _ => (mul_add ..).symm) rfl).e) (fun r _ _ => by simp [jp, mul_left_comm _ r, integral_const_mul])
  have I (u : CS) (x : XE) (i : Fin 16) : Integrable fun z => f z*u.1 (Function.update x i z) :=
    (c.c.mul ((Cc.c u.2).comp (by fun_prop))).integrable_of_hasCompactSupport c.s.mul_right
  let P (i : Fin 16) : Module.End ℝ CS := ⟨⟨fun u => ⟨Pr f i u.1, Prc c u.2 i⟩, fun u v => by ext x; simp [Pr, mul_add, integral_add (I u x i) (I v x i)]⟩, fun r u => by ext x; /-> a : Cc u✝;  h : Anti s u✝;  k : Anti t u✝;  i : Fin 16;  r : ℝ;  u : ↥CS;  x : XE  ⊢ ↑({ toFun := fun u => ⟨Pr f i ↑u, ⋯⟩, map_add' := ⋯ }.toFun (r • u)) x = ↑((RingHom.id ℝ) r • { toFun := fun u => ⟨Pr f i ↑u, ⋯⟩, map_add' := ⋯ }.toFun u) x -/ simp [Pr, mul_left_comm _ r, integral_const_mul]⟩
  exact alg B (fun _ => jp0 _) P (fun i u v => Prs c u.2 v.2 i) (fun i j v => Subtype.ext (Prm c v.2 i j)) (fun i v => Subtype.ext (Pri n i _)) s t ⟨u, a⟩
    (fun i p j q n => Subtype.ext (Prz c a h i p j q n)) (fun i p j q n => Subtype.ext (Prz c a k i p j q n))
lemma ipnn (f) : 0 ≤ ip f f := integral_nonneg fun _ => mul_self_nonneg _
lemma ipsc (r : ℝ) (f g) : ip (fun x => r*f x) g = r*ip f g := by simp only [ip, mul_assoc, integral_const_mul]
def nml (f : Space → ℝ) (x : Space) := (√(ip f f))⁻¹*f x
lemma nmlc (c : Cc f) : Cc (nml f) := c.ml continuous_const
lemma nml1 (p : 0 < ip f f) : ip (nml f) (nml f) = 1 := by
  unfold nml; rw [ipsc, ipc f (fun _ => _*_), ipsc]; field_simp; /-> ⊢ ip f f = √(ip f f) ^ 2 -/ rw [sq_sqrt p.le]
lemma nmlk (c : Cc f) (p : 0 < ip f f) (a : Cc u) (i) : HI volume (fun y => ip f (fun z => u (ins i y z))^2) (ip f f*jp (Pr (nml f) i u) u) :=
  ((Prk (nmlc c) a a i).mul _).cg (fun y => by unfold nml; rw [ipsc]; field_simp; rw [sq_sqrt p.le]; try ring) rfl
lemma Pre {s} (h : Anti s u) {i j} (p : i ∈ s) (q : j ∈ s) : jp (Pr f j u) u = jp (Pr f i u) u := by
  rcases eq_or_ne i j with rfl | n; /-> q : i ∈ s  ⊢ jp (Pr f i u) u = jp (Pr f i u) u -/ rfl
  --> n : i ≠ j
  rw [jp, ← (volume_measurePreserving_piCongrLeft (fun _ => Space) (Equiv.swap i j)).symm.integral_comp']
  --> ⊢ ∫ (x : Fin 16 → Space), Pr f j u ((MeasurableEquiv.piCongrLeft (fun x => Space) (Equiv.swap i j)).symm x) * u ((MeasurableEquiv.piCongrLeft (fun x => Space) (Equiv.swap i j)).symm x) = jp (Pr f i u) u
  refine integral_congr_ae (.of_forall fun x => ?_)
  --> x : Fin 16 → Space  ⊢ (fun x => …) x = (fun x => Pr f i u x * u x) x
  change Pr f j u (x ∘ Equiv.swap i j)*u (x ∘ Equiv.swap i j) = _
  --> ⊢ Pr f j u (x ∘ ⇑(Equiv.swap i j)) * u (x ∘ ⇑(Equiv.swap i j)) = (fun x => Pr f i u x * u x) x
  have (z : Space) : Function.update (x ∘ Equiv.swap i j) j z = Function.update x i z ∘ Equiv.swap i j := by rw [Function.update_comp_equiv]; /-> ⊢ … = Function.update (x ∘ ⇑(Equiv.swap i j)) ((Equiv.symm (Equiv.swap i j)) i) z -/ simp
  simp [Pr, this, h i p j q n, integral_neg]
lemma ipcs {g} (a : MemLp f 2) (b : MemLp g 2) : ip f g^2 ≤ ip f f*ip g g := by
  have := discrim_le_zero (a := ip f f) (b := 2*ip f g) (c := ip g g) fun t => by
    --> t : ℝ  ⊢ 0 ≤ ip f f * (t * t) + 2 * ip f g * t + ip g g
    have := ((((ipi a a).mul (t*t)).add ((ipi a b).mul (2*t))).add (ipi b b)).nn (.of_forall fun x => by linarith [sq_nonneg (t*f x+g x)])
    --> this : 0 ≤ t * t * ip f f + 2 * t * ip f g + ip g g
    linarith
  --> this : discrim (ip f f) (2 * ip f g) (ip g g) ≤ 0
  unfold discrim at this; /-> this : (2 * ip f g) ^ 2 - 4 * ip f f * ip g g ≤ 0 -/ linarith
lemma pau0 (c : MemLp f 2) (a : Cc u) (i) : ∃ b, HI volume (fun y => ip f (fun z => u (ins i y z))^2) b ∧ b ≤ ip f f*jp u u := by
  have k := (slc (jpi a a) i).mul (ip f f)
  --> k : HI volume (fun x => ip f f * ∫ (z : Space), u (ins i x z) * u (ins i x z)) (ip f f * jp u u)
  have l (y : YE) := ipcs c (a.sl i y).l2
  --> l : ∀ (y : YE), (ip f fun z => u (ins i y z)) ^ 2 ≤ ip f f * ip (fun z => u (ins i y z)) fun z => u (ins i y z)
  have m : AEStronglyMeasurable (fun p : YE × Space => f p.2*u (ins i p.1 p.2)) (volume.prod volume) := c.1.comp_snd.mul (a.c.comp (insc i)).aestronglyMeasurable
  have j : Integrable (fun y => ip f (fun z => u (ins i y z))^2) := k.i.mono' (m.integral_prod_right'.pow 2) (.of_forall fun y => by rw [norm_of_nonneg (sq_nonneg _)]; /-> y : YE  ⊢ (ip f fun z => u (ins i y z)) ^ 2 ≤ ip f f * ∫ (z : Space), u (ins i y z) * u (ins i y z) -/ exact l y)
  exact ⟨_, .of j, (HI.of j).le k (.of_forall l)⟩
lemma pau1 (c : Cc f) (a : Cc u) {s} (h : Anti s u) (e : s.card = 8) {i} (m : i ∈ s) : ∃ b, HI volume (fun y => ip f (fun z => u (ins i y z))^2) b ∧ b ≤ jp u u/8*ip f f := by
  rcases (ipnn f).eq_or_lt with z | p
  --> z : 0 = ip f f
  · simpa [← z] using pau0 c.l2 a i
  --> p : 0 < ip f f
  refine ⟨_, nmlk c p a i, ?_⟩
  --> ⊢ ip f f * jp (Pr (nml f) i u) u ≤ jp u u / 8 * ip f f
  have := hub0 (nmlc c) (nml1 p) a h (t := ∅) (by simp [Anti])
  --> this : ∑ i ∈ s, jp (Pr (nml f) i u) u + ∑ i ∈ ∅, jp (Pr (nml f) i u) u ≤ jp u u + ∑ i ∈ s, ∑ j ∈ ∅, jp (Pr (nml f) i (Pr (nml f) j u)) u
  rw [sum_congr rfl fun j q => Pre h m q] at this
  --> this : ∑ j ∈ s, jp (Pr (nml f) i u) u + ∑ i ∈ ∅, jp (Pr (nml f) i u) u ≤ …
  simp [e] at this; /-> this : 8 * jp (Pr (nml f) i u) u ≤ jp u u -/ nlinarith
lemma pau (c : MemLp f 2) (a : Cc u) {s} (h : Anti s u) (e : s.card = 8) {i} (m : i ∈ s) : ∃ b, HI volume (fun y => ip f (fun z => u (ins i y z))^2) b ∧ b ≤ jp u u/8*ip f f := by
  obtain ⟨b, B, -⟩ := pau0 c a i
  --> b : ℝ;  B : HI volume (fun y => (ip f fun z => u (ins i y z)) ^ 2) b
  refine ⟨b, B, ?_⟩
  --> ⊢ b ≤ jp u u / 8 * ip f f
  have C : Continuous fun t : ℝ => (1+t)*(jp u u/8*((1+t)*ip f f+(t^2+t)))+(t^2+t)*jp u u := by fun_prop
  refine ge_of_tendsto ((C.tendsto' 0 _ (by simp)).mono_left (nhdsWithin_le_nhds (s := Set.Ioi 0))) (eventually_nhdsWithin_of_forall fun t (p : 0 < t) => ?_)
  --> t : ℝ;  p : 0 < t
  --> ⊢ b ≤ (1 + t) * (jp u u / 8 * ((1 + t) * ip f f + (t ^ 2 + t))) + (t ^ 2 + t) * jp u u
  obtain ⟨g, gs, l, gc, -⟩ := MemLp.exists_hasCompactSupport_integral_rpow_sub_le (μ := volume) (f := f) two_pos (by simpa using c) (pow_pos p 2)
  --> g : Space → ℝ;  gs : HasCompactSupport g;  l : ∫ (x : Space), ‖f x - g x‖ ^ 2 ≤ t ^ 2
  --> gc : Continuous g
  have G : Cc g := ⟨gc, gs⟩
  have l : ip (f-g) (f-g) ≤ t^2 := by simpa [ip, ← sq] using l
  have D := c.sub G.l2
  --> D : MemLp (f - g) 2 volume
  have A (x y : ℝ) : x^2 ≤ (1+t)*y^2+(1+1/t)*(x-y)^2 := by field_simp; /-> ⊢ x ^ 2 * t ≤ t * (1 + t) * y ^ 2 + (t + 1) * (x - y) ^ 2 -/ nlinarith only [sq_nonneg (t*y-(x-y))]
  obtain ⟨x, X, xl⟩ := pau1 G a h e m
  --> x : ℝ;  X : HI volume (fun y => (ip g fun z => u (ins i y z)) ^ 2) x;  xl : x ≤ jp u u / 8 * ip g g
  obtain ⟨y, Y, yl⟩ := pau0 D a i
  --> y : ℝ;  Y : HI volume (fun y => (ip (f - g) fun z => u (ins i y z)) ^ 2) y
  --> yl : y ≤ ip (f - g) (f - g) * jp u u
  have q := B.le ((X.mul (1+t)).add (Y.mul (1+1/t))) (.of_forall fun y => by
    --> Y : HI volume (fun y => (ip (f - g) fun z => u (ins i y z)) ^ 2) y✝
    --> yl : y✝ ≤ ip (f - g) (f - g) * jp u u;  y : YE
    --> ⊢ (ip f fun z => u (ins i y z)) ^ 2 ≤ (1 + t) * (ip g fun z => u (ins i y z)) ^ 2 + (1 + 1 / t) * (ip (f - g) fun z => u (ins i y z)) ^ 2
    have w := (a.sl i y).l2
    --> w : MemLp (fun z => u (ins i y z)) 2 volume
    have : ip (f-g) (fun z => u (ins i y z)) = _ := (((ipi c w).sub (ipi G.l2 w)).cg (fun _ => (sub_mul ..).symm) rfl).e
    --> this : (ip (f - g) fun z => u (ins i y z)) = (ip f fun z => u (ins i y z)) - ip g fun z => u (ins i y z)
    rw [this]; /-> ⊢ (ip f fun z => u (ins i y z)) ^ 2 ≤ … + (1 + 1 / t) * ((ip f fun z => u (ins i y z)) - ip g fun z => u (ins i y z)) ^ 2 -/ apply A)
  --> q : b ≤ (1 + t) * x + (1 + 1 / t) * y
  have r := (ipi G.l2 G.l2).le (((ipi c c).mul (1+t)).add ((ipi D D).mul (1+1/t))) (.of_forall fun z => by simp only [Pi.sub_apply]; /-> z : Space  ⊢ g z * g z ≤ (1 + t) * (f z * f z) + (1 + 1 / t) * ((f z - g z) * (f z - g z)) -/ linarith [A (g z) (f z)])
  --> r : ip g g ≤ (1 + t) * ip f f + (1 + 1 / t) * ip (f - g) (f - g)
  have l : (1+1/t)*ip (f-g) (f-g) ≤ t^2+t := (mul_le_mul_of_nonneg_left l (by positivity)).trans_eq (by field_simp)
  have := jp0 u
  --> this : 0 ≤ jp u u
  refine q.trans (add_le_add ?_ ?_)
  --> ⊢ (1 + t) * x ≤ (1 + t) * (jp u u / 8 * ((1 + t) * ip f f + (t ^ 2 + t)))
  · gcongr; refine xl.trans ?_; gcongr; /-> ⊢ ip g g ≤ (1 + t) * ip f f + (t ^ 2 + t) -/ linarith
  --> ⊢ (1 + 1 / t) * y ≤ (t ^ 2 + t) * jp u u
  · grw [yl, ← mul_assoc, l]

end SP
section SH
open Numerics
attribute [local irreducible] pl gram
variable {u v : XE → ℝ}
lemma corc (F : Facts) (b) : Cc (ocu b 0 11) := (ocl F (m := 0) (by omega) F.a12.1 b).1
lemma corn (F : Facts) (b) : ip (ocu b 0 11) (ocu b 0 11) = gram 0 11 11 := by rw [ocg F _ _ _ _ (by omega) (by omega), if_pos rfl, if_pos rfl]; /-> ⊢ gram (dg 0) 11 11 = gram 0 11 11 -/ rfl
lemma corp (F : Facts) (b) : 0 < ip (ocu b 0 11) (ocu b 0 11) := by rw [corn F]; /-> ⊢ 0 < gram 0 11 11 -/ exact F.a19.1
lemma cors (F : Facts) {b x} (n : ocu b 0 11 x ≠ 0) : ‖x-Bc b‖ ≤ par 8 := by
  contrapose! n
  --> n : par 8 < ‖x - Bc b‖  ⊢ ocu b 0 11 x = 0
  rw [oce F (m := 0) (by omega) F.a12.1, ob]
  --> ⊢ pl (eta (dg 0) 11) ‖x - Bc b‖ / ‖x - Bc b‖ * YY 0 (nz (x - Bc b)) = 0
  suffices pl (eta 0 11) ‖x-Bc b‖ = 0 by rw [show dg 0 = 0 from rfl, this]; /-> this : pl (eta 0 11) ‖x - Bc b‖ = 0  ⊢ 0 / ‖x - Bc b‖ * YY 0 (nz (x - Bc b)) = 0 -/ simp
  have z := F.a4 0 (by omega) 11 (by omega)
  --> z : eta 0 11 0 = 0
  rcases le_total ‖x-Bc b‖ (rr 0) with p | p; /-> p : ‖x - Bc b‖ ≤ rr 0 -/ exact pl0 F _ p
  --> p : rr 0 ≤ ‖x - Bc b‖
  rcases le_or_gt (rr 1400) ‖x-Bc b‖ with q | q; /-> q : rr 1400 ≤ ‖x - Bc b‖ -/ exact plT F z F.a12.1 q
  --> q : ‖x - Bc b‖ < rr 1400
  obtain ⟨c, l, p, q⟩ := cover rr 1400 p q
  --> c : ℕ;  l : c < 1400;  p : rr c ≤ ‖x - Bc b‖;  q : ‖x - Bc b‖ < rr (c + 1)
  rcases F.a12.2 c l with h | h; /-> h : rr (c + 1) ≤ par 8 -/ linarith
  --> h : eta 0 11 c = 0 ∧ eta 0 11 (c + 1) = 0
  rw [pli F z l p q.le, h.1, h.2]; /-> ⊢ li c 0 0 ‖x - Bc b‖ = 0 -/ simp [li]
lemma gex {t b : ℝ} (p : 0 < t) (h : t*b < 1) (A B : Space) : HI volume (fun z => gg t ‖z-B‖*exp (b*‖z-A‖^2)) (am t b*exp (nb t b*‖A-B‖^2)) := by
  have q : 0 < -b+1/t := by field_simp; /-> ⊢ 0 * t < -(b * t) + 1 -/ linarith
  refine ((gi2 q A B).mul (1/√(π*t)^3)).cg (fun z => by rw [gg, neg_neg]; ring) ?_
  --> ⊢ 1 / √(π * t) ^ 3 * (rexp (-(-b * (1 / t) / (-b + 1 / t)) * ‖A - B‖ ^ 2) * √(π / (-b + 1 / t)) ^ 3) = am t b * rexp (nb t b * ‖A - B‖ ^ 2)
  have : -(-b*(1/t)/(1/t-b)) = nb t b := by have := sub_pos.2 h; unfold nb; /-> this : 0 < 1 - t * b  ⊢ -(-b * (1 / t) / (1 / t - b)) = b / (1 - t * b) -/ field_simp
  rw [neg_add_eq_sub, this, am]; /-> ⊢ 1 / √(π * t) ^ 3 * (rexp (nb t b * ‖A - B‖ ^ 2) * √(π / (1 / t - b)) ^ 3) = √(π / (1 / t - b)) ^ 3 / √(π * t) ^ 3 * rexp (nb t b * ‖A - B‖ ^ 2) -/ ring
lemma marg (F : Facts) {c i} (a : Cc u) (e : Pr (nml (ocu c 0 11)) i u = u) {b : ℝ} (h : ∀ k < gn 3, gt 3 k*b < 1) (A : XE → Space) (C : Continuous A) (I : ∀ x z, A (Function.update x i z) = A x) :
    gram 0 11 11*∫ x, exp (b*‖x i-A x‖^2)*u x^2 ≤ ∑ k ∈ range (gn 3), gc 3 k*am (gt 3 k) b*∫ x, exp (nb (gt 3 k) b*‖A x-Bc c‖^2)*u x^2 := by
  refine ((slc ((a.sq'.ml (by fun_prop)).ii _) i).mul _).le (HI.sum _ fun k _ => (slc ((a.sq'.ml (by fun_prop)).ii _) i).mul _) (.of_forall fun y => ?_)
  --> y : YE
  --> ⊢ gram 0 11 11 * ∫ (z : Space), rexp (b * ‖ins i y z i - A (ins i y z)‖ ^ 2) * u (ins i y z) ^ 2 ≤ ∑ i_1 ∈ range (gn 3), gc 3 i_1 * am (gt 3 i_1) b * ∫ (z : Space), rexp (nb (gt 3 i_1) b * ‖A (ins i y z) - Bc c‖ ^ 2) * u (ins i y z) ^ 2
  obtain ⟨d, D⟩ : ∃ d, ∀ z, u (ins i y z) = d*ocu c 0 11 z := by
    rw [← e]; simp only [Pr, insi, insu]; /-> ⊢ ∃ d, ∀ (z : Space), nml (ocu c 0 11) z * ∫ (z : Space), nml (ocu c 0 11) z * u (ins i y z) = d * ocu c 0 11 z -/ exact ⟨_, fun z => mul_right_comm _ _ _⟩
  obtain ⟨B, E⟩ : ∃ B, ∀ z, A (ins i y z) = B := ⟨A (ins i y 0), fun z => by rw [← I _ 0, insu]⟩
  have o := corc F c
  --> o : Cc (ocu c 0 11)
  have N (r : ℝ) : ∫ z, r*(d*ocu c 0 11 z)^2 = r*d^2*gram 0 11 11 := (((ipi o.l2 o.l2).mul (r*d^2)).cg (fun _ => by ring) (by rw [corn F])).e
  simp only [D, E, insi, N]
  --> ⊢ gram 0 11 11 * ∫ (z : Space), rexp (b * ‖z - B‖ ^ 2) * (d * ocu c 0 11 z) ^ 2 ≤ ∑ x ∈ range (gn 3), gc 3 x * am (gt 3 x) b * (rexp (nb (gt 3 x) b * ‖B - Bc c‖ ^ 2) * d ^ 2 * gram 0 11 11)
  have := (((o.ml (continuous_const (y := d))).sq'.ml (g := fun z => exp (b*‖z-B‖^2)) (by fun_prop)).ii volume).le
    ((HI.sum (range (gn 3)) fun k m => (gex (F.g m).2 (h k (mem_range.1 m)) B (Bc c)).mul (gc 3 k)).mul (d^2)) (.of_forall fun z => by
      --> z : Space
      --> ⊢ … ≤ d ^ 2 * ∑ i ∈ range (gn 3), gc 3 i * (gg (gt 3 i) ‖z - Bc c‖ * rexp (b * ‖z - B‖ ^ 2))
      simp only [← mul_assoc, ← sum_mul]
      --> ⊢ … ≤ (d ^ 2 * ∑ i ∈ range (gn 3), gc 3 i * gg (gt 3 i) ‖z - Bc c‖) * rexp (b * ‖z - B‖ ^ 2)
      rw [mul_pow, oce F (m := 0) (by omega) F.a12.1]; rw [show dg 0 = 0 from rfl]; grw [(obb F _).2]; rw [gsum]; apply le_of_eq; /-> ⊢ rexp (b * ‖z - B‖ ^ 2) * (d ^ 2 * ∑ k ∈ range (gn 3), gc 3 k * gg (gt 3 k) ‖z - Bc c‖) = … -/ ring)
  --> this : ∫ (x : Space), rexp (b * ‖x - B‖ ^ 2) * (d * ocu c 0 11 x) ^ 2 ≤ d ^ 2 * ∑ i ∈ range (gn 3), gc 3 i * (am (gt 3 i) b * rexp (nb (gt 3 i) b * ‖B - Bc c‖ ^ 2))
  refine (mul_le_mul_of_nonneg_left this F.a19.1.le).trans_eq ?_
  --> ⊢ gram 0 11 11 * (d ^ 2 * ∑ i ∈ range (gn 3), gc 3 i * (am (gt 3 i) b * rexp (nb (gt 3 i) b * ‖B - Bc c‖ ^ 2))) = …
  simp only [mul_sum]; /-> ⊢ ∑ i ∈ range (gn 3), gram 0 11 11 * (d ^ 2 * (gc 3 i * …)) = … -/ exact sum_congr rfl fun _ _ => by ring
lemma marg2 (F : Facts) {c i j} (n : j ≠ i) (a : Cc u) (e : Pr (nml (ocu c 0 11)) i u = u) (f : Pr (nml (ocu c 0 11)) j u = u) :
    ∃ w, HI volume (fun x => ww ‖x i-x j‖*u x^2) w ∧ gram 0 11 11^2*w ≤ gram 0 11 11*jp u u := by
  refine ⟨_, ((HI.sum (range (gn 4)) fun k _ => ((a.sq'.ml (g := fun x => exp (gt 4 k*‖x i-x j‖^2)) (by fun_prop)).ii volume).mul (gc 4 k)).sub ((jpi a a).mul (par 14))).cg (fun x => by simp only [ww, sub_mul, sum_mul, mul_assoc, sq]) rfl, ?_⟩
  --> ⊢ gram 0 11 11 ^ 2 * ((∑ i_1 ∈ range (gn 4), gc 4 i_1 * ∫ (x : XE), rexp (gt 4 i_1 * ‖x i - x j‖ ^ 2) * u x ^ 2) - par 14 * jp u u) ≤ gram 0 11 11 * jp u u
  have := mul_le_mul_of_nonneg_right F.a19.2 (jp0 u)
  --> this : (∑ k ∈ range (gn 4), gc 4 k * ∑ i ∈ range (gn 3), gc 3 i * am (gt 3 i) (gt 4 k) * ∑ j ∈ range (gn 3), gc 3 j * am (gt 3 j) (nb (gt 3 i) (gt 4 k))) * jp u u ≤ (gram 0 11 11 + par 14 * gram 0 11 11 ^ 2) * jp u u
  rw [mul_sub, sub_le_iff_le_add]
  --> ⊢ gram 0 11 11 ^ 2 * ∑ i_1 ∈ range (gn 4), … ≤ gram 0 11 11 * jp u u + gram 0 11 11 ^ 2 * (par 14 * jp u u)
  refine le_trans ?_ (this.trans_eq (by ring))
  --> ⊢ … ≤ (∑ k ∈ range (gn 4), gc 4 k * ∑ i ∈ range (gn 3), gc 3 i * am (gt 3 i) (gt 4 k) * ∑ j ∈ range (gn 3), gc 3 j * am (gt 3 j) (nb (gt 3 i) (gt 4 k))) * jp u u
  rw [mul_sum, sum_mul]; refine sum_le_sum fun k m => ?_
  --> k : ℕ;  m : k ∈ range (gn 4)
  --> ⊢ gram 0 11 11 ^ 2 * (gc 4 k * ∫ (x : XE), rexp (gt 4 k * ‖x i - x j‖ ^ 2) * u x ^ 2) ≤ (gc 4 k * …) * jp u u
  have h := F.a18 k (mem_range.1 m)
  --> h : ∀ i < gn 3, gt 3 i * gt 4 k < 1 ∧ ∀ j < gn 3, gt 3 j * nb (gt 3 i) (gt 4 k) < 1
  rw [mul_left_comm, mul_assoc]; refine mul_le_mul_of_nonneg_left ?_ (F.g m).1
  --> ⊢ gram 0 11 11 ^ 2 * … ≤ (∑ i ∈ range (gn 3), …) * jp u u
  rw [sq, mul_assoc]
  --> ⊢ gram 0 11 11 * (gram 0 11 11 * …) ≤ …
  refine (mul_le_mul_of_nonneg_left (marg F a e (fun l p => (h l p).1) (fun x => x j) (by fun_prop) (by simp [n])) F.a19.1.le).trans ?_
  --> ⊢ gram 0 11 11 * ∑ k_1 ∈ range (gn 3), gc 3 k_1 * am (gt 3 k_1) (gt 4 k) * ∫ (x : XE), rexp (nb (gt 3 k_1) (gt 4 k) * ‖x j - Bc c‖ ^ 2) * u x ^ 2 ≤ …
  rw [mul_sum, sum_mul]; refine sum_le_sum fun l m => ?_
  --> l : ℕ;  m : l ∈ range (gn 3)
  --> ⊢ gram 0 11 11 * (gc 3 l * am (gt 3 l) (gt 4 k) * ∫ (x : XE), rexp (nb (gt 3 l) (gt 4 k) * ‖x j - Bc c‖ ^ 2) * u x ^ 2) ≤ (gc 3 l * am (gt 3 l) (gt 4 k) * ∑ j ∈ range (gn 3), gc 3 j * am (gt 3 j) (nb (gt 3 l) (gt 4 k))) * jp u u
  rw [mul_left_comm, mul_assoc _ _ (jp u u)]; refine mul_le_mul_of_nonneg_left ?_ (mul_nonneg (F.g m).1 (by unfold am; /-> ⊢ 0 ≤ √(π / (1 / gt 3 l - gt 4 k)) ^ 3 / √(π * gt 3 l) ^ 3 -/ positivity))
  --> ⊢ gram 0 11 11 * … ≤ (∑ j ∈ range (gn 3), …) * jp u u
  refine (marg F a f (h l (mem_range.1 m)).2 (fun _ => Bc c) (by fun_prop) (by simp)).trans_eq ?_
  --> ⊢ ∑ k_1 ∈ range (gn 3), gc 3 k_1 * am (gt 3 k_1) (nb (gt 3 l) (gt 4 k)) * ∫ (x : XE), rexp (nb (gt 3 k_1) (nb (gt 3 l) (gt 4 k)) * ‖Bc c - Bc c‖ ^ 2) * u x ^ 2 = …
  simp [sum_mul, jp, sq]
lemma wpt (F : Facts) {r} (p : 0 < r) (q : r ≤ 2*par 8) (a b : ℝ) : 2*a*b-ww r*a^2 ≤ vv (par 0+par 0) r*b^2 := by
  have t := add_pos (F.p 0) (F.p 0)
  --> t : 0 < par 0 + par 0
  have cv (n : ℕ) : r ≤ gh n → ∃ i < n, gh i ≤ r ∧ r ≤ gh (i+1) := by
    induction n with
    --> ⊢ r ≤ gh 0 → ∃ i < 0, gh i ≤ r ∧ r ≤ gh (i + 1)
    | zero => simp [gh, p]
    --> h : r ≤ gh n → ∃ i < n, gh i ≤ r ∧ r ≤ gh (i + 1)
    --> ⊢ r ≤ gh (n + 1) → ∃ i < n + 1, gh i ≤ r ∧ r ≤ gh (i + 1)
    | succ n h => intro k; rcases le_total r (gh n) with l | l; exact (h l).imp fun _ h => ⟨by omega, h.2⟩; /-> k : r ≤ gh (n + 1);  l : gh n ≤ r -/ exact ⟨n, by omega, l, k⟩
  obtain ⟨i, l, x, y⟩ := cv 20000 (by unfold gh; push_cast; /-> ⊢ r ≤ 2 * par 8 * 20000 / 20000 -/ linarith)
  --> i : ℕ;  l : i < 20000;  x : gh i ≤ r;  y : r ≤ gh (i + 1)
  have h := F.a17 i l
  --> h : 1 ≤ vs (par 0 + par 0) (gh (i + 1)) * ww (gh i)
  rw [vsv t] at h
  --> h : 1 ≤ vv (par 0 + par 0) (gh (i + 1)) * ww (gh i)
  have w : ww (gh i) ≤ ww r := sub_le_sub_right (sum_le_sum fun k m => by
    --> k : ℕ;  m : k ∈ range (gn 4)  ⊢ gc 4 k * rexp (gt 4 k * gh i ^ 2) ≤ gc 4 k * rexp (gt 4 k * r ^ 2)
    have := (F.g m).1; have := (F.g m).2; have := F.p 8; have : 0 ≤ gh i := by unfold gh; /-> this✝¹ : 0 ≤ gc 4 k;  this✝ : 0 < gt 4 k;  this : 0 < par 8  ⊢ 0 ≤ 2 * par 8 * ↑i / 20000 -/ positivity
    gcongr) _
  have z := pos_of_mul_pos_right (one_pos.trans_le h) (vv0 t (p.trans_le y))
  --> z : 0 < ww (gh i)
  have h := h.trans (mul_le_mul (vvanti t p y) w z.le (vv0 t p))
  --> h : 1 ≤ vv (par 0 + par 0) r * ww r
  refine le_of_mul_le_mul_left ?_ (z.trans_le w)
  --> ⊢ ww r * (2 * a * b - ww r * a ^ 2) ≤ ww r * (vv (par 0 + par 0) r * b ^ 2)
  nlinarith only [sq_nonneg (ww r*a-b), mul_le_mul_of_nonneg_right h (sq_nonneg b)]
def PPr (b : Fin 2) (i j : Fin 16) (u : XE → ℝ) := Pr (nml (ocu b 0 11)) i (Pr (nml (ocu b 0 11)) j u)
lemma hub1 (F : Facts) (a : Cc u) (i j) (n : j ≠ i) : ∃ H h, HI volume H h ∧ ∑ b, gram 0 11 11*jp (PPr b i j u) u ≤ h ∧ ∀ x : XE, x.Injective → H x ≤ vv (par 0+par 0) ‖x i-x j‖*u x^2 := by
  have (b : Fin 2) : ∃ h, HI volume (fun x => 2*(gram 0 11 11*PPr b i j u x)*u x-ww ‖x i-x j‖*(gram 0 11 11*PPr b i j u x)^2) h ∧ gram 0 11 11*jp (PPr b i j u) u ≤ h := by
    have c := nmlc (corc F b); have o := nml1 (corp F b)
    --> c : Cc (nml (ocu b 0 11));  o : ip (nml (ocu b 0 11)) (nml (ocu b 0 11)) = 1
    have d : Cc (PPr b i j u) := Prc c (Prc c a j) i
    have e : Pr _ i (PPr b i j u) = PPr b i j u := Pri o _ _
    --> e : Pr (nml (ocu b 0 11)) i (PPr b i j u) = PPr b i j u
    have f : Pr (nml (ocu b 0 11)) j (PPr b i j u) = PPr b i j u := by rw [PPr, Prm c a, Pri o]
    obtain ⟨w, W, l⟩ := marg2 F n d e f
    --> w : ℝ;  W : HI volume (fun x => ww ‖x i - x j‖ * PPr b i j u x ^ 2) w
    --> l : gram 0 11 11 ^ 2 * w ≤ gram 0 11 11 * jp (PPr b i j u) (PPr b i j u)
    have : jp (PPr b i j u) (PPr b i j u) = jp (PPr b i j u) u := by nth_rw 2 [PPr]; /-> ⊢ jp (PPr b i j u) (Pr (nml (ocu b 0 11)) i (Pr (nml (ocu b 0 11)) j u)) = jp (PPr b i j u) u -/ rw [← Prs c d (Prc c a j), e, ← Prs c d a, f]
    exact ⟨_, (((jpi d a).mul (2*gram 0 11 11)).sub (W.mul (gram 0 11 11^2))).cg (fun _ => by ring) rfl, by rw [this] at l; /-> l : gram 0 11 11 ^ 2 * w ≤ gram 0 11 11 * jp (PPr b i j u) u  ⊢ gram 0 11 11 * jp (PPr b i j u) u ≤ 2 * gram 0 11 11 * jp (PPr b i j u) u - gram 0 11 11 ^ 2 * w -/ linarith⟩
  choose h H l using this
  --> h : Fin 2 → ℝ
  --> H : ∀ (b : Fin 2), HI volume (fun x => 2 * (gram 0 11 11 * PPr b i j u x) * u x - ww ‖x i - x j‖ * (gram 0 11 11 * PPr b i j u x) ^ 2) (h b)
  --> l : ∀ (b : Fin 2), gram 0 11 11 * jp (PPr b i j u) u ≤ h b
  refine ⟨_, _, HI.sum univ fun b _ => H b, sum_le_sum fun b _ => l b, fun x I => ?_⟩
  --> x : XE;  I : Function.Injective x
  --> ⊢ ∑ i_1, (2 * (gram 0 11 11 * PPr i_1 i j u x) * u x - ww ‖x i - x j‖ * (gram 0 11 11 * PPr i_1 i j u x) ^ 2) ≤ …
  have p := norm_sub_pos_iff.2 (I.ne n.symm)
  --> p : 0 < ‖x i - x j‖
  by_cases! z : ∀ b, PPr b i j u x = 0
  --> z : ∀ (b : Fin 2), PPr b i j u x = 0
  · simpa [z] using mul_nonneg (vv0 (add_pos (F.p 0) (F.p 0)) p) (sq_nonneg (u x))
  --> z : ∃ b, PPr b i j u x ≠ 0
  obtain ⟨b, z⟩ := z
  --> b : Fin 2;  z : PPr b i j u x ≠ 0
  rw [PPr, Pr2 n] at z
  --> z : nml (ocu b 0 11) (x i) * nml (ocu b 0 11) (x j) * ∫ (z : Space) (w : Space), nml (ocu b 0 11) z * nml (ocu b 0 11) w * u (Function.update (Function.update x i z) j w) ≠ 0
  obtain ⟨s, t⟩ := mul_ne_zero_iff.1 (left_ne_zero_of_mul z)
  --> s : nml (ocu b 0 11) (x i) ≠ 0;  t : nml (ocu b 0 11) (x j) ≠ 0
  have s := right_ne_zero_of_mul s; have t := right_ne_zero_of_mul t
  --> s : ocu b 0 11 (x i) ≠ 0;  t : ocu b 0 11 (x j) ≠ 0
  rw [Fintype.sum_eq_single b fun c n => by simp [PPr, Pr, nml, ocd F (Set.mem_of_indicator_ne_zero s) n]]
  --> ⊢ 2 * (gram 0 11 11 * PPr b i j u x) * u x - ww ‖x i - x j‖ * (gram 0 11 11 * PPr b i j u x) ^ 2 ≤ …
  refine wpt F p ?_ _ _
  --> ⊢ ‖x i - x j‖ ≤ 2 * par 8
  have := norm_sub_le (x i-Bc b) (x j-Bc b); rw [sub_sub_sub_cancel_right] at this; /-> this : ‖x i - x j‖ ≤ ‖x i - Bc b‖ + ‖x j - Bc b‖ -/ linarith [cors F s, cors F t]
def UP : Finset (Fin 16) := Iio 8
lemma hub (F : Facts) (a : Cc u) (s : Anti UP u) (t : Anti UPᶜ u) : ∃ H h, HI volume H h ∧
    ∑ i, ∑ b, ∫ y, ip (ocu b 0 11) (fun z => u (ins i y z))^2 ≤ 2*gram 0 11 11*jp u u+h ∧ ∀ x : XE, x.Injective → H x ≤ rep (par 0) x/2*u x^2 := by
  choose! H h I l p using hub1 F a
  --> H : Fin 16 → Fin 16 → XE → ℝ;  h : Fin 16 → Fin 16 → ℝ
  --> I : ∀ (i j : Fin 16), j ≠ i → HI volume (H i j) (h i j)
  --> l : ∀ (i j : Fin 16), j ≠ i → ∑ b, gram 0 11 11 * jp (PPr b i j u) u ≤ h i j
  --> p : ∀ (i j : Fin 16), j ≠ i → ∀ (x : XE), Function.Injective x → H i j x ≤ vv (par 0 + par 0) ‖x i - x j‖ * u x ^ 2
  have n {i j : Fin 16} (a : i ∈ UP) (b : j ∈ UPᶜ) : j ≠ i := fun e => mem_compl.1 b (e ▸ a)
  refine ⟨_, _, HI.sum UP fun i a => HI.sum UPᶜ fun j b => I i j (n a b), ?_, fun x J => ?_⟩
  --> ⊢ … ≤ 2 * gram 0 11 11 * jp u u + ∑ i ∈ UP, ∑ i_1 ∈ UPᶜ, h i i_1
  · have l := sum_le_sum fun i a => sum_le_sum fun j b => l i j (n a b)
    --> l : ∑ i ∈ UP, ∑ i_1 ∈ UPᶜ, ∑ b, gram 0 11 11 * jp (PPr b i i_1 u) u ≤ ∑ i ∈ UP, ∑ i_1 ∈ UPᶜ, h i i_1
    have k (b : Fin 2) := mul_le_mul_of_nonneg_left (hub0 (nmlc (corc F b)) (nml1 (corp F b)) a s t) F.a19.1.le
    --> k : ∀ (b : Fin 2), gram 0 11 11 * (∑ i ∈ UP, jp (Pr (nml (ocu b 0 11)) i u) u + ∑ i ∈ UPᶜ, jp (Pr (nml (ocu b 0 11)) i u) u) ≤ gram 0 11 11 * (jp u u + ∑ i ∈ UP, ∑ j ∈ UPᶜ, jp (Pr (nml (ocu b 0 11)) i (Pr (nml (ocu b 0 11)) j u)) u)
    simp only [fun b i => (nmlk (corc F b) (corp F b) a i).e, corn F]
    --> ⊢ ∑ x, ∑ x_1, gram 0 11 11 * jp (Pr (nml (ocu x_1 0 11)) x u) u ≤ …
    simp only [Fin.sum_univ_two, sum_add_distrib, ← mul_sum, PPr, sum_add_sum_compl] at l k ⊢
    --> l : gram 0 11 11 * (∑ x ∈ UP, ∑ x_1 ∈ UPᶜ, jp (Pr (nml (ocu 0 0 11)) x (Pr (nml (ocu 0 0 11)) x_1 u)) u + ∑ x ∈ UP, ∑ x_1 ∈ UPᶜ, jp (Pr (nml (ocu 1 0 11)) x (Pr (nml (ocu 1 0 11)) x_1 u)) u) ≤ ∑ i ∈ UP, ∑ i_1 ∈ UPᶜ, h i i_1
    --> k : ∀ (b : Fin 2), gram 0 11 11 * ∑ i, jp (Pr (nml (ocu b 0 11)) i u) u ≤ …
    --> ⊢ gram 0 11 11 * (∑ x, jp (Pr (nml (ocu 0 0 11)) x u) u + ∑ x, jp (Pr (nml (ocu 1 0 11)) x u) u) ≤ …
    linarith [k 0, k 1]
  --> x : XE;  J : Function.Injective x  ⊢ ∑ i ∈ UP, ∑ i_1 ∈ UPᶜ, H i i_1 x ≤ rep (par 0) x / 2 * u x ^ 2
  let w (i j : Fin 16) := if i = j then 0 else vv (par 0+par 0) ‖x i-x j‖
  refine (sum_le_sum fun i a => sum_le_sum (g := fun j => w i j*u x^2) fun j b => (p i j (n a b) x J).trans_eq (by simp [w, (n a b).symm])).trans ?_
  --> ⊢ ∑ i ∈ UP, ∑ i_1 ∈ UPᶜ, w i i_1 * u x ^ 2 ≤ rep (par 0) x / 2 * u x ^ 2
  simp only [← sum_mul]; gcongr
  --> ⊢ ∑ i ∈ UP, ∑ i_1 ∈ UPᶜ, w i i_1 ≤ rep (par 0) x / 2
  have z (s : Finset (Fin 16)) : 0 ≤ ∑ i ∈ s, ∑ j ∈ s, w i j := sum_nonneg fun i _ => sum_nonneg fun j _ => by
    --> s : Finset (Fin 16);  i : Fin 16;  x✝¹ : i ∈ s;  j : Fin 16;  x✝ : j ∈ s  ⊢ 0 ≤ w i j
    unfold w; split_ifs with e; rfl; /-> e : ¬i = j  ⊢ 0 ≤ vv (par 0 + par 0) ‖x i - x j‖ -/ exact vv0 (add_pos (F.p 0) (F.p 0)) (norm_sub_pos_iff.2 (J.ne e))
  have e : ∑ i ∈ UPᶜ, ∑ j ∈ UP, w i j = ∑ i ∈ UP, ∑ j ∈ UPᶜ, w i j := sum_comm.trans (sum_congr rfl fun i _ => sum_congr rfl fun j _ => if_congr eq_comm rfl (by rw [norm_sub_rev]))
  change _ ≤ (∑ i, ∑ j, w i j)/2
  --> ⊢ ∑ i ∈ UP, ∑ i_1 ∈ UPᶜ, w i i_1 ≤ (∑ i, ∑ j, w i j) / 2
  simp only [← sum_add_sum_compl UP, sum_add_distrib]; /-> ⊢ ∑ i ∈ UP, ∑ i_1 ∈ UPᶜ, w i i_1 ≤ (∑ x ∈ UP, ∑ j ∈ UP, w x j + ∑ x ∈ UP, ∑ j ∈ UPᶜ, w x j + (∑ x ∈ UPᶜ, ∑ j ∈ UP, w x j + ∑ x ∈ UPᶜ, ∑ j ∈ UPᶜ, w x j)) / 2 -/ linarith [z UP, z UPᶜ]
lemma LI.many {V} (h : LI V) (a : Cc u) (i) : Integrable fun x : XE => V (x i)*u x := by
  obtain ⟨r, p, b⟩ := a.bd
  --> r : ℝ;  p : 0 < r;  b : ∀ (x : XE), u x ≠ 0 → ‖x‖ ≤ r
  let q : ContDiffBump (0:Space) := ⟨r, r+1, p, by simp⟩
  have I (k : Fin 16) : Integrable fun z => (if k = i then V z else 1)*q z := by
    split_ifs; exact h _ ⟨q.continuous, q.hasCompactSupport⟩; /-> h✝ : ¬k = i  ⊢ Integrable (fun z => 1 * ↑q z) volume -/ simpa using q.integrable
  obtain ⟨c, C⟩ := a.s.exists_bound_of_continuous a.c
  --> c : ℝ;  C : ∀ (x : XE), ‖u x‖ ≤ c
  refine ((HIpi fun k => .of (I k)).i.mul_bdd a.c.aestronglyMeasurable (.of_forall C)).congr (.of_forall fun x => ?_)
  --> x : Fin 16 → Space
  --> ⊢ (fun x => (∏ k, (if k = i then V (x k) else 1) * ↑q (x k)) * u x) x = (fun x => V (x i) * u x) x
  by_cases z : u x = 0; /-> z : u x = 0 -/ simp [z]
  --> z : ¬u x = 0
  have (k : Fin 16) : q (x k) = 1 := q.one_of_mem_closedBall (mem_closedBall_zero_iff.2 ((norm_le_pi_norm _ k).trans (b x z)))
  simp [this]
def ke (u : XE → ℝ) (i : Fin 16) (x : XE) := ∑ k, fderiv ℝ u x (Pi.single i (ee k))^2
lemma insa (i y z w) : ins i y (z+w) = ins i y z+Pi.single i w := by
  rw [← insu i y z]; funext j; by_cases h : j = i
  --> j : Fin 16;  h : j = i  ⊢ Function.update (ins i y z) i (z + w) j = (ins i y z + Pi.single i w) j
  · simp [h]
  --> j : Fin 16;  h : ¬j = i  ⊢ Function.update (ins i y z) i (z + w) j = (ins i y z + Pi.single i w) j
  · rw [Function.update_of_ne h]; /-> ⊢ ins i y z j = (ins i y z + Pi.single i w) j -/ simp [h]
lemma elec (F : Facts) (a : Cc u) (d : ContDiff ℝ (⊤:ℕ∞) u) (s : Anti UP u) (t : Anti UPᶜ u) {R : Fin 6 → Space} (p : ∀ p b, R p ≠ Bc b) (q : R.Injective) : ∃ H h, HI volume H h ∧ 0 ≤ h ∧
    ∀ x : XE, x.Injective → H x ≤ (∑ i, ke u i x)/2+(rep (par 0) x/2-∑ i, (U2 (par 0) (x i)+VV R (x i))+16*par 4+2*KT+KP R+2*gram 0 11 11)*u x^2 := by
  obtain ⟨H, h, I, l, pt⟩ := hub F a s t
  --> H : XE → ℝ;  h : ℝ;  I : HI volume H h
  --> l : ∑ i, ∑ b, ∫ (y : YE), (ip (ocu b 0 11) fun z => u (ins i y z)) ^ 2 ≤ 2 * gram 0 11 11 * jp u u + h
  --> pt : ∀ (x : XE), Function.Injective x → H x ≤ rep (par 0) x / 2 * u x ^ 2
  have T (i : Fin 16) : ∃ t, HI volume (ke u i) t := ⟨_, HI.sum _ fun k _ => (Cc.sq' ⟨(d.continuous_fderiv (by simp)).clm_apply continuous_const, a.s.fderiv_apply ℝ _⟩).ii _⟩
  have W (i : Fin 16) : ∃ w, HI volume (fun x : XE => (U2 (par 0) (x i)+VV R (x i))*u x^2) w :=
    ⟨_, ((HI.of ((LI.sum univ fun b _ => LIu F (Bc b)).many a.sq' i)).add (.of ((LIv F R).many a.sq' i))).cg (fun _ => (add_mul ..).symm) rfl⟩
  choose τ T using T
  --> τ : Fin 16 → ℝ;  T : ∀ (i : Fin 16), HI volume (ke u i) (τ i)
  choose w W using W
  --> w : Fin 16 → ℝ
  --> W : ∀ (i : Fin 16), HI volume (fun x => (U2 (par 0) (x i) + VV R (x i)) * u x ^ 2) (w i)
  have D (i : Fin 16) (y : YE) : ContDiff ℝ (⊤:ℕ∞) fun z => u (ins i y z) := by
    simpa only [Function.comp_def, insu] using d.comp (contDiff_update _ (ins i y 0) i)
  have o (i : Fin 16) := oneb F (ν := volume) p q (ψ := fun y z => u (ins i y z)) (a.c.comp (insc i)).measurable (D i) (a.sl i) (N := jp u u) (by simpa only [sq] using slc (jpi a a) i)
    (fun f c => by
      --> i : Fin 16;  f : Space → ℝ;  c : MemLp f 2 volume
      --> ⊢ IL volume (fun y => (ip f fun z => u (ins i y z)) ^ 2) (jp u u / 8 * ip f f)
      by_cases m : i ∈ UP
      --> m : i ∈ UP
      exacts [pau c a s (by decide) m, pau c a t (by decide) (mem_compl.2 m)])
    ((slc (T i) i).cg (fun y => by
      --> i : Fin 16;  y : YE
      --> ⊢ ∫ (z : Space), ke u i (ins i y z) = ∫ (x : Space), gr (fun z => u (ins i y z)) x
      congr 1; ext z; refine sum_congr rfl fun k _ => ?_
      --> z : Space;  k : Fin 3;  x✝ : k ∈ univ
      --> ⊢ (fderiv ℝ u (ins i y z)) (Pi.single i (ee k)) ^ 2 = (fderiv ℝ (fun z => u (ins i y z)) z) (ee k) ^ 2
      congr 1; refine (fd_line d _ _).unique ?_
      --> ⊢ HasDerivAt (fun t => u (ins i y z + t • Pi.single i (ee k))) ((fderiv ℝ (fun z => u (ins i y z)) z) (ee k)) 0
      simpa only [insa, Pi.single_smul] using fd_line (D i y) z (ee k)) rfl) (W := w i) (by simpa only [insi] using slc (W i) i)
  --> o : ∀ (i : Fin 16), w i ≤ τ i / 2 + jp u u * (par 4 + KT / 8 + KP R / 16) + ∑ b, ∫ (y : YE), (ip (ocu b 0 11) fun z => u (ins i y z)) ^ 2
  refine ⟨_, _, ((((HI.sum univ fun i _ => T i).mul (1/2)).add I).sub (HI.sum univ fun i _ => W i)).add ((jpi a a).mul (16*par 4+2*KT+KP R+2*gram 0 11 11)), ?_, fun x J => ?_⟩
  --> ⊢ 0 ≤ 1 / 2 * ∑ i, τ i + h - ∑ i, w i + (16 * par 4 + 2 * KT + KP R + 2 * gram 0 11 11) * jp u u
  · have := sum_le_sum (s := univ) fun i _ => o i
    --> this : ∑ i, w i ≤ ∑ i, (τ i / 2 + jp u u * (par 4 + KT / 8 + KP R / 16) + ∑ b, ∫ (y : YE), (ip (ocu b 0 11) fun z => u (ins i y z)) ^ 2)
    simp only [sum_add_distrib, ← sum_div, sum_const, card_univ, Fintype.card_fin, nsmul_eq_mul, Nat.cast_ofNat] at this; /-> this : ∑ i, w i ≤ (∑ i, τ i) / 2 + 16 * (jp u u * (par 4 + KT / 8 + KP R / 16)) + ∑ x, ∑ b, ∫ (y : YE), (ip (ocu b 0 11) fun z => u (ins x y z)) ^ 2 -/ linarith
  --> x : XE;  J : Function.Injective x
  --> ⊢ 1 / 2 * ∑ i, ke u i x + H x - ∑ i, (U2 (par 0) (x i) + VV R (x i)) * u x ^ 2 + (16 * par 4 + 2 * KT + KP R + 2 * gram 0 11 11) * (u x * u x) ≤ …
  simp only [← sum_mul]; /-> ⊢ 1 / 2 * ∑ i, ke u i x + H x - (∑ i, (U2 (par 0) (x i) + VV R (x i))) * u x ^ 2 + … ≤ … -/ linarith [pt x J]

end SH
section SZ
open Numerics
attribute [local irreducible] pl gram
def ap (x : XE) (R : Fin 6 → Space) : Fin 22 → Space := Fin.append x R
def iE (i : Fin 16) : Fin 22 := Fin.castAdd 6 i
def iP (i : Fin 6) : Fin 22 := Fin.natAdd 16 i
@[simp] lemma apE (x R i) : ap x R (iE i) = x i := Fin.append_left x R i
@[simp] lemma apP (x R i) : ap x R (iP i) = R i := Fin.append_right x R i
lemma s22 (f : Fin 22 → ℝ) : ∑ i, f i = ∑ i, f (iE i)+∑ i, f (iP i) := Fin.sum_univ_add (a := 16) (b := 6) f
lemma c22 {P : Fin 22 → Prop} (a : ∀ i, P (iE i)) (b : ∀ i, P (iP i)) : ∀ i, P i := Fin.addCases (m := 16) (n := 6) a b
lemma iEi : iE.Injective := Fin.castAdd_injective 16 6
lemma iPE (i j) : iP i ≠ iE j := fun h => by have : 16+i.1 = j.1 := congrArg Fin.val h; /-> ⊢ False -/ omega
lemma chE (i) : ch (iE i) = -1 := if_pos i.2
lemma chP (i) : ch (iP i) = 1 := if_neg (show ¬16+i.1 < 16 by omega)
lemma repe {n} (t) (x : Fin n → Space) : rep t x = ∑ i, ∑ j, 1/‖x i-x j‖-∑ i, ∑ j, KK (t+t) ‖x i-x j‖+n*KK (t+t) 0 := by
  have (i j : Fin n) : (if i = j then 0 else vv (t+t) ‖x i-x j‖) = 1/‖x i-x j‖-KK (t+t) ‖x i-x j‖+if i = j then KK (t+t) 0 else 0 := by split_ifs with h <;> simp [h, vv]
  simp only [rep, this]; /-> ⊢ ∑ x_1, ∑ x_2, (1 / ‖x x_1 - x x_2‖ - KK (t + t) ‖x x_1 - x x_2‖ + if x_1 = x_2 then KK (t + t) 0 else 0) = … -/ simp [sum_add_distrib]
lemma ons0 {α β γ : Type} [Fintype α] [Fintype β] [Fintype γ] (K : α ⊕ β ⊕ γ → α ⊕ β ⊕ γ → ℝ) (h : 0 ≤ ∑ i, ∑ j, K i j) (s : ∀ i j, K i j = K j i) :
    0 ≤ ∑ i, ∑ j, K (.inl i) (.inl j)+∑ i, ∑ j, K (.inr (.inl i)) (.inr (.inl j))+∑ i, ∑ j, K (.inr (.inr i)) (.inr (.inr j))+2*(∑ i, ∑ j, K (.inl i) (.inr (.inl j))+∑ i, ∑ j, K (.inl i) (.inr (.inr j))+∑ i, ∑ j, K (.inr (.inl i)) (.inr (.inr j))) := by
  have e {a b : Type} [Fintype a] [Fintype b] (f : a → α ⊕ β ⊕ γ) (g : b → α ⊕ β ⊕ γ) : ∑ i, ∑ j, K (f i) (g j) = ∑ j, ∑ i, K (g j) (f i) := by rw [sum_comm]; /-> ⊢ ∑ y, ∑ x, K (f x) (g y) = ∑ j, ∑ i, K (g j) (f i) -/ simp only [s]
  simp only [Fintype.sum_sum_type, sum_add_distrib] at h
  linarith [e .inl fun i => .inr (.inl i), e .inl fun i => .inr (.inr i), e (fun i => .inr (.inl i)) fun i => .inr (.inr i)]
lemma ons (F : Facts) (x R) : rep (par 0) x/2-∑ i, (U2 (par 0) (x i)+VV R (x i))+∑ p, U2 (par 1) (R p)+rep (par 1) R/2+25/√31.2929-self 0-self √31.2929-8*kk (par 0+par 0) 0-3*kk (par 1+par 1) 0 ≤ particles.potential (ap x R) := by
  have g (k : Fin (gn 0)) := (F.g (mem_range.2 k.2)).2
  --> g : ∀ (k : Fin (gn 0)), 0 < gt 0 ↑k
  have h := ons0 _ (KKpsd (ι := Fin 16 ⊕ Fin 6 ⊕ Fin 2 × Fin (gn 0)) (Sum.elim (fun _ => par 0) (Sum.elim (fun _ => par 1) fun k => gt 0 k.2)) (Sum.elim (fun _ => -1) (Sum.elim (fun _ => 1) fun k => gc 0 k.2)) (Sum.elim x (Sum.elim R fun k => Bc k.1))
    (by rintro (i|i|i); exacts [F.p 0, F.p 1, g _])) (fun i j => by rw [norm_sub_rev, add_comm]; /-> i j : Fin 16 ⊕ Fin 6 ⊕ Fin 2 × Fin (gn 0)  ⊢ (long) -/ ring)
  have m {t : ℝ} (p : 0 < t) (r : ℝ) : ∑ k : Fin (gn 0), gc 0 k*KK (t+gt 0 k) r = mf t r := by rw [mfe F p, sum_range]
  have s (r : ℝ) : ∑ k : Fin (gn 0), gc 0 k*mf (gt 0 k) r = self r := by rw [self, sum_range]
  simp only [Sum.elim_inl, Sum.elim_inr, Fintype.sum_prod_type, mul_assoc, ← mul_sum, m (F.p 0), m (F.p 1), m (g _)] at h
  --> h : 0 ≤ -1 * (-1 * ∑ i, ∑ i_1, KK (par 0 + par 0) ‖x i - x i_1‖) + 1 * (1 * ∑ i, ∑ i_1, KK (par 1 + par 1) ‖R i - R i_1‖) + ∑ x, ∑ x_1, gc 0 ↑x_1 * ∑ x_2, mf (gt 0 ↑x_1) ‖Bc x - Bc x_2‖ + 2 * (-1 * (1 * ∑ i, ∑ i_1, KK (par 0 + par 1) ‖x i - R i_1‖) + -1 * ∑ i, ∑ x_1, mf (par 0) ‖x i - Bc x_1‖ + 1 * ∑ i, ∑ x, mf (par 1) ‖R i - Bc x‖)
  have b0 : Bc 0 = B1 := rfl
  have b1 : Bc 1 = B2 := rfl
  simp only [Fin.sum_univ_two, mul_add, sum_add_distrib, s, b0, b1, sub_self, norm_zero, norm_sub_rev B2 B1, B12] at h
  --> h : 0 ≤ … + (self 0 + self √31.2929 + (self √31.2929 + self 0)) + (2 * (-1 * …) + (2 * (-1 * ∑ x_1, mf (par 0) ‖x x_1 - B1‖) + 2 * (-1 * ∑ x_1, mf (par 0) ‖x x_1 - B2‖)) + (2 * (1 * ∑ x, mf (par 1) ‖R x - B1‖) + 2 * (1 * ∑ x, mf (par 1) ‖R x - B2‖)))
  have y := symsum (fun i j : Fin 22 => ch i*ch j/‖ap x R i-ap x R j‖) fun i j => by rw [norm_sub_rev, mul_comm]
  --> y : ∑ i, ∑ j, ch ↑i * ch ↑j / ‖ap x R i - ap x R j‖ = 2 * ∑ i, ∑ j < i, ch ↑i * ch ↑j / ‖ap x R i - ap x R j‖ + ∑ i, ch ↑i * ch ↑i / ‖ap x R i - ap x R i‖
  have v : ∑ i, ∑ p, vv (par 0+par 1) ‖x i-R p‖ ≤ ∑ i, VV R (x i) := sum_le_sum fun _ _ => sum_le_sum fun _ _ => le_abs_self _
  have c : ∑ p, ∑ i, 1/‖R p-x i‖ = ∑ i, ∑ p, 1/‖x i-R p‖ := by rw [sum_comm]; /-> ⊢ ∑ y, ∑ x_1, 1 / ‖R x_1 - x y‖ = ∑ i, ∑ p, 1 / ‖x i - R p‖ -/ simp only [norm_sub_rev]
  rw [parte]; simp only [moving, nucR, sum_add_distrib]
  --> ⊢ rep (par 0) x / 2 - (∑ x_1, U2 (par 0) (x x_1) + ∑ x_1, VV R (x x_1)) + ∑ p, U2 (par 1) (R p) + rep (par 1) R / 2 + 25 / √31.2929 - self 0 - self √31.2929 - 8 * kk (par 0 + par 0) 0 - 3 * kk (par 1 + par 1) 0 ≤ ∑ x_1, ∑ x_2 < x_1, ch ↑x_1 * ch ↑x_2 / ‖ap x R x_1 - ap x R x_2‖ + ∑ x_1, (List.map (fun n => ch ↑x_1 * n.1 / ‖ap x R x_1 - n.2‖) nuclei).sum + 25 / √31.2929
  generalize (∑ i : Fin 22, ∑ j ∈ Iio i, ch i*ch j/‖ap x R i-ap x R j‖) = Q at y ⊢
  --> Q : ℝ
  --> y : ∑ i, ∑ j, ch ↑i * ch ↑j / ‖ap x R i - ap x R j‖ = 2 * Q + ∑ i, ch ↑i * ch ↑i / ‖ap x R i - ap x R i‖
  --> ⊢ … ≤ Q + … + 25 / √31.2929
  simp only [nucB, List.map, List.sum_cons, List.sum_nil, s22, apE, apP, chE, chP, sub_self, norm_zero, div_zero, sum_const_zero, sum_add_distrib, neg_mul, one_mul, neg_neg, neg_div, sum_neg_distrib,
    repe, U2, UU, Fin.sum_univ_two, b0, b1, vv, sum_sub_distrib, kkK (add_pos (F.p 0) (F.p 0)), kkK (add_pos (F.p 1) (F.p 1)), Nat.cast_ofNat] at y v ⊢
  --> y : ∑ x_1, ∑ x_2, 1 / ‖x x_1 - x x_2‖ + -∑ x_1, ∑ x_2, 1 / ‖R x_1 - x x_2‖ + (-∑ x_1, ∑ x_2, 1 / ‖x x_1 - R x_2‖ + ∑ x, ∑ x_1, 1 / ‖R x - R x_1‖) = 2 * Q + 0
  --> v : ∑ x_1, ∑ x_2, 1 / ‖x x_1 - R x_2‖ - ∑ x_1, ∑ x_2, KK (par 0 + par 1) ‖x x_1 - R x_2‖ ≤ ∑ i, VV R (x i)
  --> ⊢ (long)
  linarith
lemma KTe (F : Facts) : KT = 2*∑ l ∈ range 4, (2*(l:ℝ)+1)*∑ a ∈ range 3, gram l (8+a) (8+a) := by
  have (b : Fin 2) (m : Fin 16) : ∑ a ∈ range 3, ip (ocu b m (8+a)) (ocu b m (8+a)) = ∑ a ∈ range 3, gram (dg m) (8+a) (8+a) := sum_congr rfl fun a h => by
    --> b : Fin 2;  m : Fin 16;  a : ℕ;  h : a ∈ range 3
    --> ⊢ ip (ocu b m (8 + a)) (ocu b m (8 + a)) = gram (dg m) (8 + a) (8 + a)
    rw [mem_range] at h; /-> h : a < 3 -/ rw [ocg F _ _ _ _ (by omega) (by omega), if_pos rfl, if_pos rfl]
  have e (f : ℕ → ℝ) : ∑ m, f (dg m) = ∑ l ∈ range 4, (2*(l:ℝ)+1)*f l := by simp [Fin.sum_univ_succ, dg, sum_range_succ]; /-> ⊢ f 0 + (f 1 + (f 1 + (f 1 + (f 2 + (f 2 + (f 2 + (f 2 + (f 2 + (f 3 + (f 3 + (f 3 + (f 3 + (f 3 + (f 3 + f 3)))))))))))))) = f 0 + (2 + 1) * f 1 + (2 * 2 + 1) * f 2 + (2 * 3 + 1) * f 3 -/ ring
  simp only [KT, this]; /-> ⊢ ∑ x, ∑ x, ∑ a ∈ range 3, gram (dg x) (8 + a) (8 + a) = … -/ rw [← e, Fin.sum_univ_two, two_mul]
lemma aeinj (n) : ∀ᵐ x : Fin n → Space, x.Injective := …  -- left out, as it's proved elsewhere
lemma apI {f : (Fin 22 → Space) → ℝ} {a} (h : HI volume f a) : HI (volume.prod volume) (fun p : XE × (Fin 6 → Space) => f (ap p.1 p.2)) a := by
  let e : Fin 16 ⊕ Fin 6 ≃ Fin 22 := finSumFinEquiv
  refine ((h.eqv (volume_measurePreserving_piCongrLeft (fun _ => Space) e)).eqv (volume_measurePreserving_sumPiEquivProdPi_symm _)).cg (fun p => congrArg f (funext (c22 (fun i => ?_) fun i => ?_))) rfl
  --> p : (Fin 16 → Space) × (Fin 6 → Space);  i : Fin 16
  --> ⊢ (MeasurableEquiv.piCongrLeft (fun x => Space) e) ((MeasurableEquiv.sumPiEquivProdPi fun b => Space).symm p) (iE i) = ap p.1 p.2 (iE i)
  · rw [apE]; /-> ⊢ (MeasurableEquiv.piCongrLeft (fun x => Space) e) ((MeasurableEquiv.sumPiEquivProdPi fun b => Space).symm p) (iE i) = p.1 i -/ exact MeasurableEquiv.piCongrLeft_apply_apply (β := fun _ => Space) e _ (.inl i)
  --> p : (Fin 16 → Space) × (Fin 6 → Space);  i : Fin 6
  --> ⊢ (MeasurableEquiv.piCongrLeft (fun x => Space) e) ((MeasurableEquiv.sumPiEquivProdPi fun b => Space).symm p) (iP i) = ap p.1 p.2 (iP i)
  · rw [apP]; /-> ⊢ (MeasurableEquiv.piCongrLeft (fun x => Space) e) ((MeasurableEquiv.sumPiEquivProdPi fun b => Space).symm p) (iP i) = p.2 i -/ exact MeasurableEquiv.piCongrLeft_apply_apply (β := fun _ => Space) e _ (.inr i)
lemma lowerB (F : Facts) (ψ) (h : particles.IsState ψ) : -72.2989 ≤ particles.energy ψ := by
  obtain ⟨d, s, A, n⟩ := h
  --> d : ContDiff ℝ (↑⊤) ψ;  s : HasCompactSupport ψ;  A : particles.Allowed ψ
  --> n : ∫ (x : Fin 22 → Space), ψ x ^ 2 = 1
  have c : Cc ψ := ⟨d.continuous, s⟩
  unfold Particles.energy
  --> ⊢ -72.2989 ≤ ∫ (x : Fin 22 → Space), kinetic particles.mass ψ x + particles.potential x * ψ x ^ 2
  by_cases i : Integrable fun x => kinetic particles.mass ψ x+particles.potential x*ψ x^2
  swap; rw [integral_undef i]; /-> i : ¬Integrable (fun x => kinetic particles.mass ψ x + particles.potential x * ψ x ^ 2) volume  ⊢ -72.2989 ≤ 0 -/ norm_num
  --> i : Integrable (fun x => kinetic particles.mass ψ x + particles.potential x * ψ x ^ 2) volume
  refine le_trans F.a21 ?_
  --> ⊢ lower √31.2929 ≤ ∫ (x : Fin 22 → Space), kinetic particles.mass ψ x + particles.potential x * ψ x ^ 2
  have I := apI ((HI.of i).sub ((c.sq'.ii volume).mul (lower √31.2929)))
  --> I : HI (volume.prod volume) (fun p => kinetic particles.mass ψ (ap p.1 p.2) + particles.potential (ap p.1 p.2) * ψ (ap p.1 p.2) ^ 2 - lower √31.2929 * ψ (ap p.1 p.2) ^ 2) ((∫ (x : Fin 22 → Space), kinetic particles.mass ψ x + particles.potential x * ψ x ^ 2) - lower √31.2929 * ∫ (x : Fin 22 → Space), ψ x ^ 2)
  rw [n, mul_one] at I
  --> I : HI (volume.prod volume) … (… - lower √31.2929)
  refine sub_nonneg.1 (I.right.nn ?_)
  --> ⊢ ∀ᵐ (x : Fin 6 → Space), 0 ≤ ∫ (x_1 : XE), kinetic particles.mass ψ (ap (x_1, x).1 (x_1, x).2) + particles.potential (ap (x_1, x).1 (x_1, x).2) * ψ (ap (x_1, x).1 (x_1, x).2) ^ 2 - lower √31.2929 * ψ (ap (x_1, x).1 (x_1, x).2) ^ 2
  have b : ∀ᵐ R : Fin 6 → Space, ∀ p b, R p ≠ Bc b := ae_all_iff.2 fun p => ae_all_iff.2 fun b => Measure.ae_eval_ne (fun _ => volume) p _
  filter_upwards [I.i.prod_left_ae, aeinj 6, b] with R j q p
  --> R : Fin 6 → Space
  --> j : Integrable (fun x => kinetic particles.mass ψ (ap x R) + particles.potential (ap x R) * ψ (ap x R) ^ 2 - lower √31.2929 * ψ (ap x R) ^ 2) volume
  --> q : Function.Injective R;  p : ∀ (p : Fin 6) (b : Fin 2), R p ≠ Bc b
  --> ⊢ 0 ≤ ∫ (x : XE), kinetic particles.mass ψ (ap x R) + particles.potential (ap x R) * ψ (ap x R) ^ 2 - lower √31.2929 * ψ (ap x R) ^ 2
  have D : ContDiff ℝ (⊤:ℕ∞) fun x => ψ (ap x R) := d.comp (contDiff_pi.2 (c22 (fun i => by simp only [apE]; fun_prop) fun i => by simp only [apP]; /-> i : Fin 6  ⊢ ContDiff ℝ ↑⊤ fun x => R i -/ fun_prop))
  obtain ⟨r, r0, b⟩ := c.bd
  --> r : ℝ;  r0 : 0 < r;  b : ∀ (x : Fin 22 → Space), ψ x ≠ 0 → ‖x‖ ≤ r
  have C := Ccb D.continuous r fun x n => (pi_norm_le_iff_of_nonneg r0.le).2 fun i => by simpa using (norm_le_pi_norm _ (iE i)).trans (b _ n)
  --> C : Cc fun x => ψ (ap x R)
  rw [parte] at A
  --> A : (moving 22 (fun i => ma ↑i) (fun i => ch ↑i) (fun i => lb ↑i) [] nuclei).Allowed ψ
  have S (s : Finset (Fin 16)) (h : ∀ i ∈ s, ∀ j ∈ s, lb (iE i) = lb (iE j)) : Anti s fun x => ψ (ap x R) := fun i a j b n x => by
    --> s : Finset (Fin 16);  h : ∀ i ∈ s, ∀ j ∈ s, lb ↑(iE i) = lb ↑(iE j);  i : Fin 16;  a : i ∈ s
    --> j : Fin 16;  b : j ∈ s;  n : i ≠ j;  x : Fin 16 → Space
    --> ⊢ (fun x => ψ (ap x R)) (x ∘ ⇑(Equiv.swap i j)) = -(fun x => ψ (ap x R)) x
    have := A _ _ (iEi.ne n) (h i a j b) (ap x R)
    --> this : ψ (ap x R ∘ ⇑(Equiv.swap (iE i) (iE j))) = if (fun i => lb ↑i) (iE i) ∈ [] then ψ (ap x R) else -ψ (ap x R)
    rw [if_neg List.not_mem_nil] at this
    --> this : ψ (ap x R ∘ ⇑(Equiv.swap (iE i) (iE j))) = -ψ (ap x R)
    refine Eq.trans (congrArg ψ (funext (c22 (fun k => ?_) fun k => ?_))) this
    --> k : Fin 16  ⊢ ap (x ∘ ⇑(Equiv.swap i j)) R (iE k) = (ap x R ∘ ⇑(Equiv.swap (iE i) (iE j))) (iE k)
    · simp [iEi.swap_apply]
    --> k : Fin 6  ⊢ ap (x ∘ ⇑(Equiv.swap i j)) R (iP k) = (ap x R ∘ ⇑(Equiv.swap (iE i) (iE j))) (iP k)
    · simp [Equiv.swap_apply_of_ne_of_ne (iPE _ _) (iPE _ _)]
  obtain ⟨H, h, J, z, l⟩ := elec F C D (S _ (by unfold lb; decide)) (S _ (by unfold lb; decide)) p q
  --> H : XE → ℝ;  h : ℝ;  J : HI volume H h;  z : 0 ≤ h
  --> l : ∀ (x : XE), Function.Injective x → H x ≤ (∑ i, ke (fun x => ψ (ap x R)) i x) / 2 + (rep (par 0) x / 2 - ∑ i, (U2 (par 0) (x i) + VV R (x i)) + 16 * par 4 + 2 * KT + KP R + 2 * gram 0 11 11) * ψ (ap x R) ^ 2
  refine z.trans (J.le (.of j) ((aeinj 16).mono fun x X => (l x X).trans ?_))
  --> x : Fin 16 → Space;  X : Function.Injective x
  --> ⊢ (∑ i, ke (fun x => ψ (ap x R)) i x) / 2 + (rep (par 0) x / 2 - ∑ i, (U2 (par 0) (x i) + VV R (x i)) + 16 * par 4 + 2 * KT + KP R + 2 * gram 0 11 11) * ψ (ap x R) ^ 2 ≤ …
  have k : (∑ i, ke (fun x => ψ (ap x R)) i x)/2 ≤ kinetic particles.mass ψ (ap x R) := by
    rw [parte, kinetic, s22, sum_div]; simp only [moving]
    --> ⊢ ∑ i, ke (fun x => ψ (ap x R)) i x / 2 ≤ ∑ x_1, ∑ x_2, (fderiv ℝ ψ (ap x R)) (Pi.single (iE x_1) (EuclideanSpace.single x_2 1)) ^ 2 / (2 * ma ↑(iE x_1)) + ∑ x_1, ∑ x_2, (fderiv ℝ ψ (ap x R)) (Pi.single (iP x_1) (EuclideanSpace.single x_2 1)) ^ 2 / (2 * ma ↑(iP x_1))
    refine le_add_of_le_of_nonneg (sum_le_sum fun i _ => ?_) (sum_nonneg fun _ _ => by unfold ma; /-> x✝¹ : Fin 6;  x✝ : x✝¹ ∈ univ  ⊢ 0 ≤ ∑ x_1, (fderiv ℝ ψ (ap x R)) (Pi.single (iP x✝¹) (EuclideanSpace.single x_1 1)) ^ 2 / (2 * if ↑(iP x✝¹) < 16 then 1 else 1836.15267) -/ split <;> positivity)
    --> i : Fin 16;  x✝ : i ∈ univ
    --> ⊢ ke (fun x => ψ (ap x R)) i x / 2 ≤ ∑ x_1, (fderiv ℝ ψ (ap x R)) (Pi.single (iE i) (EuclideanSpace.single x_1 1)) ^ 2 / (2 * ma ↑(iE i))
    rw [ke, sum_div, show ma (iE i) = 1 from if_pos i.2, mul_one]; refine sum_le_sum fun k _ => le_of_eq ?_
    --> k : Fin 3;  x✝ : k ∈ univ
    --> ⊢ (fderiv ℝ (fun x => ψ (ap x R)) x) (Pi.single i (ee k)) ^ 2 / 2 = (fderiv ℝ ψ (ap x R)) (Pi.single (iE i) (EuclideanSpace.single k 1)) ^ 2 / 2
    congr 2; refine (fd_line D _ _).unique ?_
    --> ⊢ HasDerivAt (fun t => ψ (ap (x + t • Pi.single i (ee k)) R)) ((fderiv ℝ ψ (ap x R)) …) 0
    have (t : ℝ) : ap (x+t • (Pi.single i (ee k) : XE)) R = ap x R+t • (Pi.single (iE i) (ee k) : Fin 22 → Space) := funext (c22 (fun j => by simp [Pi.single_apply, iEi.eq_iff]) fun j => by simp [iPE])
    simp only [this]; /-> ⊢ HasDerivAt (fun t => ψ (ap x R + t • Pi.single (iE i) (ee k))) … 0 -/ exact fd_line d _ _
  have o := mul_le_mul_of_nonneg_right (ons F x R) (sq_nonneg (ψ (ap x R)))
  --> o : (rep (par 0) x / 2 - ∑ i, (U2 (par 0) (x i) + VV R (x i)) + ∑ p, U2 (par 1) (R p) + rep (par 1) R / 2 + 25 / √31.2929 - self 0 - self √31.2929 - 8 * kk (par 0 + par 0) 0 - 3 * kk (par 1 + par 1) 0) * ψ (ap x R) ^ 2 ≤ particles.potential (ap x R) * ψ (ap x R) ^ 2
  simp only [lower, KP, KTe F]; linarith only [k, o]
theorem fin (F : Facts) : Claim (-72.2989) ∧ ¬Claim (-52.5436) := by
  have u (h : ∀ ψ, particles.IsState ψ → -52.5436 ≤ particles.energy ψ) : False := (upperB F h).not_gt F.a23
  have l : -72.2989 ∈ lowerBounds (particles.energy '' {ψ | particles.IsState ψ}) := by rintro _ ⟨ψ, h, rfl⟩; /-> ψ : (Fin 22 → Space) → ℝ;  h : ψ ∈ {ψ | particles.IsState ψ}  ⊢ -72.2989 ≤ particles.energy ψ -/ exact lowerB F ψ h
  refine ⟨le_csInf ?_ l, fun h => u fun ψ s => le_trans h (csInf_le ⟨_, l⟩ ⟨ψ, s, rfl⟩)⟩
  --> ⊢ (particles.energy '' {ψ | particles.IsState ψ}).Nonempty
  by_contra n; /-> n : ¬(particles.energy '' {ψ | particles.IsState ψ}).Nonempty  ⊢ False -/ exact u fun ψ s => (n ⟨_, ψ, s, rfl⟩).elim

end SZ
end
theorem main : Facts → Claim (-72.2989) ∧ ¬Claim (-52.5436) := fin
```
